# The pass of NH + O → H + NO: bounds proved in Lean

## Problem

I want rigorous lower and upper bounds on the total energy, in hartree, at the top of the lowest collinear path for the reaction NH + O → H + NO. The nuclei stay on a line in the order H, N, O, while the two distances between neighbours change continuously from (2, 5.2) to (5, 2.2) bohr. The quantity is the infimum, over such paths, of the highest ground-state energy on the path. The Hamiltonian is the nonrelativistic Coulomb one, with point nuclei clamped at each geometry, and the energy includes their repulsion.

## Result

The exact value is between -131.7138 and -129.97249999. The bounds differ by 1.3% of the size of the lower one.

## The claim in Lean 4

```lean
import Mathlib

open MeasureTheory

abbrev Space := EuclideanSpace ℝ (Fin 3)

/-- `N` quantum particles: their masses, their potential energy, and a condition on their wave function. -/
structure Particles (N : ℕ) where
  mass : Fin N → ℝ
  potential : (Fin N → Space) → ℝ
  Allowed : ((Fin N → Space) → ℝ) → Prop

def Particles.IsState {N : ℕ} (S : Particles N) (ψ : (Fin N → Space) → ℝ) : Prop :=
  ContDiff ℝ (⊤ : ℕ∞) ψ ∧ HasCompactSupport ψ ∧ S.Allowed ψ ∧ ∫ x, ψ x ^ 2 = 1

noncomputable def kinetic {N : ℕ} (mass : Fin N → ℝ) (ψ : (Fin N → Space) → ℝ)
    (x : Fin N → Space) : ℝ :=
  ∑ i, ∑ k, fderiv ℝ ψ x (Pi.single i (EuclideanSpace.single k 1)) ^ 2 / (2 * mass i)

noncomputable def Particles.energy {N : ℕ} (S : Particles N) (ψ : (Fin N → Space) → ℝ) : ℝ :=
  ∫ x, (kinetic S.mass ψ x + S.potential x * ψ x ^ 2)

noncomputable def Particles.groundEnergy {N : ℕ} (S : Particles N) : ℝ :=
  sInf (S.energy '' {ψ | S.IsState ψ})

/-- The Pauli principle for electrons, of which the first `up` have spin up and the rest spin down. -/
def Pauli {N : ℕ} (up : ℕ) (ψ : (Fin N → Space) → ℝ) : Prop :=
  ∀ i j : Fin N, i ≠ j → (i.val < up ↔ j.val < up) → ∀ x, ψ (x ∘ Equiv.swap i j) = -ψ x

/-- The Coulomb energy of electrons at `x`, among nuclei given as (charge, position). -/
noncomputable def coulomb {N : ℕ} (nuclei : List (ℝ × Space)) (x : Fin N → Space) : ℝ :=
  ∑ i, ((∑ j ∈ Finset.Iio i, 1 / ‖x i - x j‖) - (nuclei.map fun n => n.1 / ‖x i - n.2‖).sum)

/-- The Coulomb repulsion of the nuclei, with each pair counted once. -/
noncomputable def nuclearRepulsion : List (ℝ × Space) → ℝ
  | [] => 0
  | n :: rest => (rest.map fun m => n.1 * m.1 / ‖n.2 - m.2‖).sum + nuclearRepulsion rest

/-- `N` electrons, `up` of them with spin up, among fixed nuclei. -/
noncomputable def molecule (N up : ℕ) (nuclei : List (ℝ × Space)) : Particles N where
  mass _ := 1
  potential x := coulomb nuclei x + nuclearRepulsion nuclei
  Allowed := Pauli up

/-- The same particles, with a further condition on their wave function. -/
def Particles.restrict {N : ℕ} (S : Particles N) (P : ((Fin N → Space) → ℝ) → Prop) : Particles N :=
  { S with Allowed := fun ψ => S.Allowed ψ ∧ P ψ }

/-- The same particles, with `V` added to their potential energy. -/
def Particles.perturb {N : ℕ} (S : Particles N) (V : (Fin N → Space) → ℝ) : Particles N :=
  { S with potential := fun x => S.potential x + V x }

/-- The energy levels, by the min-max principle. They are counted from 0, with multiplicity. -/
noncomputable def Particles.level {N : ℕ} (S : Particles N) (k : ℕ) : ℝ :=
  sInf {E | ∃ ψ : Fin (k + 1) → (Fin N → Space) → ℝ, ∀ c : Fin (k + 1) → ℝ, ∑ a, c a ^ 2 = 1 →
    S.IsState (∑ a, c a • ψ a) ∧ S.energy (∑ a, c a • ψ a) ≤ E}

noncomputable def mean {N : ℕ} (f ψ : (Fin N → Space) → ℝ) : ℝ :=
  ∫ x, f x * ψ x ^ 2

/-- The value of `A` in the ground state, or its least value if there are several: the lower limit of
`A ψ` as the energy of `ψ` tends to the lowest. -/
noncomputable def Particles.groundValue {N : ℕ} (S : Particles N) (A : ((Fin N → Space) → ℝ) → ℝ) : ℝ :=
  sSup {a | ∃ ε > 0, ∀ ψ, S.IsState ψ → S.energy ψ ≤ S.groundEnergy + ε → a ≤ A ψ}

/-- The least height that `f` must reach on a continuous path from `a` to `b` within `D`. -/
noncomputable def mountainPass {X : Type} [TopologicalSpace X] (f : X → ℝ) (D : Set X) (a b : X) : ℝ :=
  sInf {height | JoinedIn {x ∈ D | f x ≤ height} a b}

noncomputable def energyAt (r : ℝ × ℝ) : ℝ :=
  (molecule 16 8 [(1, !₂[0, 0, -r.1]), (7, !₂[0, 0, 0]), (8, !₂[0, 0, r.2])]).groundEnergy

noncomputable def quantity : ℝ :=
  mountainPass energyAt {r | 0 < r.1 ∧ 0 < r.2} (2, 5.2) (5, 2.2)

def Claim (bound : ℝ) : Prop :=
  bound ≤ quantity
```

## Numerical facts

These assertions were checked in ball arithmetic. The proof assumes them, as the proposition `Facts` about exact real numbers, with their definitions in the namespace `Numerics`. A body of `...` stands for an array in the certificate.

```python
# Left out here: 87 repetitive lines, which define qm_gauss_derivative, qm_gauss_coefficient, qm_boys_down, qm_hermite_coulomb, qm_expansion, qm_product, qm_overlap, qm_slopes, qm_triple, qm_cell, qm_below_gaussian, qm_below_shell and more.

@table(20)
def gm(n: Nat) -> Real:
    return qm_overlap(1, 0, n, 0, 0, 0)

def uA(g: Nat) -> Nat: ...
def uE(g: Nat) -> Real: ...
def uP() -> Nat: ...
def upg(a: Nat) -> Nat: ...
def ul(a: Nat, k: Nat) -> Nat: ...
def uK(m: Nat, a: Nat) -> Real: ...
def uKl(m: Nat) -> Nat: ...
def uKn(m: Nat) -> Nat: ...
def uap(m: Nat, k: Nat) -> Nat: ...
def uNP() -> Nat: ...
def uPg(P: Nat, s: Nat) -> Nat: ...
def uH() -> Nat: ...
def uhP(h: Nat) -> Nat: ...
def uht(h: Nat, k: Nat) -> Nat: ...
def uhid(P: Nat, t: Nat, u: Nat, v: Nat) -> Nat: ...
def uQ() -> Nat: ...
def uqa(q: Nat) -> Nat: ...
def uqb(q: Nat) -> Nat: ...
def uqP(q: Nat) -> Nat: ...
def uQQ(a: Nat, b: Nat) -> Nat: ...
def uma(q: Nat) -> Nat: ...
def umb(q: Nat) -> Nat: ...
def uMM(a: Nat, b: Nat) -> Nat: ...
def uoa(q: Nat) -> Nat: ...
def uob(q: Nat) -> Nat: ...
def uOO(a: Nat, b: Nat) -> Nat: ...
def uz(w: Nat, A: Nat) -> Real: ...
def uC(w: Nat, s: Nat, i: Nat, m: Nat) -> Real: ...
def uUl(w: Nat, p: Nat) -> Nat: ...
def uUn(w: Nat, p: Nat) -> Nat: ...
def uop(w: Nat, p: Nat, k: Nat) -> Nat: ...
def utt(w: Nat, ab: Nat, ij: Nat) -> Nat: ...
def uJ() -> Nat: ...
def uc(j: Nat) -> Real: ...
def ut(j: Nat) -> Real: ...
def umesh(i: Nat) -> Real: ...
def uX(i: Nat) -> Nat: ...
def uY(i: Nat) -> Nat: ...
def ust(w: Nat) -> Nat: ...
uTop = -real(129.9725)
def upw(r: Real, R: Real, k: Nat) -> Real:
    return qm_below_poles(0, 1, 4, r, R, k) + sum(qm_below_gaussian(-uc(j), ut(j), 4, r, R, k) for j in range(uJ()))
assert umesh(0) == 0 and umesh(2000) == 0 and all(0 <= uc(j) and 0 <= ut(j) for j in range(uJ())) and all(0 <= upw(umesh(i), umesh(i+1), 0) + 0.000001 + sum(min(0, upw(umesh(i), umesh(i+1), k+1)) for k in range(4)) for i in range(2000))
def ue(a: Nat) -> Real:
    return uE(upg(a))
def upe(P: Nat) -> Real:
    return uE(uPg(P,0)) + uE(uPg(P,1))
assert all(0 < ue(a) for a in range(uP()))
assert all(uKl(m) + uKn(m) <= uP() and all(uK(m,a) == 0 or (uKl(m) <= a and a < uKl(m) + uKn(m)) for a in range(uP())) and all(uK(m,a) == 0 or ul(a,k) % 2 == uap(m,k) % 2 for a in range(uP()) for k in range(2)) for m in range(50))
assert all(0 < upe(uhP(h)) and uht(h,0) + uht(h,1) + uht(h,2) <= 4 for h in range(uH()))
def uhi(q: Nat, t: Nat, u: Nat, v: Nat) -> Nat:
    return uhid(uqP(q),t,u,v)
@table(uQ(), 3)
def uql(q: Nat, k: Nat) -> Nat:
    return ul(uqa(q),k) + ul(uqb(q),k)
assert all(uqa(q) < uP() and uqb(q) < uP() and uPg(uqP(q),0) == upg(uqa(q)) and uPg(uqP(q),1) == upg(uqb(q)) and all(uhi(q,t,u,v) < uH() and uhP(uhi(q,t,u,v)) == uqP(q) and uht(uhi(q,t,u,v),0) == t and uht(uhi(q,t,u,v),1) == u and uht(uhi(q,t,u,v),2) == v for t in range(uql(q,0)+1) for u in range(uql(q,1)+1) for v in range(uql(q,2)+1)) for q in range(uQ()))
assert all(uQQ(a,b) < uQ() and (uqa(uQQ(a,b)) == a and uqb(uQQ(a,b)) == b or uqa(uQQ(a,b)) == b and uqb(uQQ(a,b)) == a) for a in range(uP()) for b in range(uP()))
assert all(uMM(a,b) < 1275 and (uma(uMM(a,b)) == a and umb(uMM(a,b)) == b or uma(uMM(a,b)) == b and umb(uMM(a,b)) == a) for a in range(50) for b in range(50))
assert all(uma(q) < 50 and umb(q) < 50 for q in range(1275))
def uzz(w: Nat, a: Nat, k: Nat) -> Real:
    return uz(w,uA(upg(a))) if k == 2 else 0
def ucen(w: Nat, P: Nat) -> Real:
    return (uE(uPg(P,0))*uz(w,uA(uPg(P,0))) + uE(uPg(P,1))*uz(w,uA(uPg(P,1)))) / upe(P)
def urho(P: Nat, Q: Nat) -> Real:
    return upe(P)*upe(Q)/(upe(P)+upe(Q))
@table(uNP(),uNP(),9)
def upf(P: Nat, Q: Nat, k: Nat) -> Real:
    return 2*pi**2*sqrt(pi/(upe(P)+upe(Q)))/(upe(P)*upe(Q))*(-2*urho(P,Q))**k
def uev(a: Nat, b: Nat, c: Nat, d: Nat) -> Nat:
    return (a+b) % 2 + (c+d) % 2
@table(9)
def ucx(t: Nat) -> Real:
    return qm_gauss_coefficient(t, t//2, 0)
def uov(w: Nat, a: Nat, b: Nat, k: Nat) -> Real:
    return qm_overlap(ue(a),uzz(w,a,k),ul(a,k),ue(b),uzz(w,b,k),ul(b,k))
def uSp(w: Nat, a: Nat, b: Nat) -> Real:
    return uov(w,a,b,0)*uov(w,a,b,1)*uov(w,a,b,2)
def uTp(w: Nat, a: Nat, b: Nat) -> Real:
    return sum(prod(qm_slopes(ue(a),uzz(w,a,j),ul(a,j),ue(b),uzz(w,b,j),ul(b,j)) if j == k else uov(w,a,b,j) for j in range(3))/2 for k in range(3))
def upr(w: Nat, a: Nat, b: Nat, k: Nat, t: Nat) -> Real:
    return qm_product(ue(a),uzz(w,a,k),ul(a,k),ue(b),uzz(w,b,k),ul(b,k),t)
def uVp(w: Nat, z: Real, a: Nat, b: Nat) -> Real:
    return 2*pi/(ue(a)+ue(b))*sum(upr(w,a,b,0,t)*sum(upr(w,a,b,1,u)*sum(upr(w,a,b,2,v)*qm_hermite_coulomb(ue(a)+ue(b),t,u,v,0,0,(ue(a)*uzz(w,a,2)+ue(b)*uzz(w,b,2))/(ue(a)+ue(b))-z) for v in range(ul(a,2)+ul(b,2)+1)) for u in range(ul(a,1)+ul(b,1)+1)) for t in range(ul(a,0)+ul(b,0)+1))
@table(uJ(),uP(),uP())
def uTX(j: Nat, a: Nat, b: Nat) -> Real:
    return qm_triple(ue(a),0,ul(a,0),ue(b),0,ul(b,0),ut(j),0,0)*qm_triple(ue(a),0,ul(a,1),ue(b),0,ul(b,1),ut(j),0,0)
def uGp(w: Nat, j: Nat, z: Real, n: Nat, a: Nat, b: Nat) -> Real:
    return uTX(j,a,b)*qm_triple(ue(a),uzz(w,a,2),ul(a,2),ue(b),uzz(w,b,2),ul(b,2),ut(j),z,n)
def ut0(w: Nat, a: Nat, b: Nat, i: Nat, j: Nat) -> Real:
    return 0 if utt(w,a*(a-1)//2+b,i*(i-1)//2+j) == 0 else (real(utt(w,a*(a-1)//2+b,i*(i-1)//2+j))-8192)/16384
def ut1(w: Nat, a: Nat, b: Nat, i: Nat, j: Nat) -> Real:
    return ut0(w,a,b,i,j) if j < i else -ut0(w,a,b,j,i) if i < j else 0
def ut2(w: Nat, a: Nat, b: Nat, i: Nat, j: Nat) -> Real:
    return 0 if a%2+b%2 != i%2+j%2 else ut1(w,a,b,i,j) if b < a else -ut1(w,b,a,i,j) if a < b else 0
def uWn() -> Nat: ...
uW = uWn()
@table(uW,uP(),uP())
def uSt(w: Nat, a: Nat, b: Nat) -> Real:
    return uSp(w,a,b)
@table(uW,50,50)
def uS(w: Nat, m: Nat, n: Nat) -> Real:
    return sum(0 if uK(m,a) == 0 else uK(m,a)*sum(uSt(w,a,b)*uK(n,b) for b in range(uP())) for a in range(uP()))
@table(uW,2,50,50)
def uSC(w: Nat, s: Nat, i: Nat, p: Nat) -> Real:
    return sum(uS(w,p,q)*uC(w,s,i,q) for q in range(50))
@table(uW,2,50,50)
def uCSC(w: Nat, s: Nat, i: Nat, j: Nat) -> Real:
    return sum(uC(w,s,j,p)*uSC(w,s,i,p) for p in range(50))
@table(uW,2,50,50)
def uWg(w: Nat, s: Nat, i: Nat, j: Nat) -> Real:
    return uCSC(w,s,i,j) - sum(uWg(w,s,(36*a+6*b+c),j)*uWg(w,s,(36*a+6*b+c),i)/uWg(w,s,(36*a+6*b+c),(36*a+6*b+c)) if 36*a+6*b+c < i else 0 for a in range(i//36+1) for b in range(6) for c in range(6))
@table(uW,2,50,50)
def uU0(w: Nat, s: Nat, i: Nat, p: Nat) -> Real:
    return (uC(w,s,i,p) - sum(uWg(w,s,(36*a+6*b+c),i)/sqrt(uWg(w,s,(36*a+6*b+c),(36*a+6*b+c)))*uU0(w,s,(36*a+6*b+c),p) if 36*a+6*b+c < i else 0 for a in range(i//36+1) for b in range(6) for c in range(6)))/sqrt(uWg(w,s,i,i))
@table(uW,100,50)
def uU(w: Nat, p: Nat, m: Nat) -> Real:
    return uU0(w,p%2,p//2,m)
assert all(0 < uWg(w,s,i,i) for w in range(uW) for s in range(2) for i in range(50))
assert all(uUl(w,p) + uUn(w,p) <= 50 and all((uUl(w,p) <= m and m < uUl(w,p) + uUn(w,p)) or uU(w,p,m) == 0 for m in range(50)) and all(uap(m,k) % 2 == uop(w,p,k) % 2 or uU(w,p,m) == 0 for m in range(50) for k in range(2)) for w in range(uW) for p in range(100))
assert all(a%2 != b%2 or uOO(a,b) < 2550 and (uoa(uOO(a,b)) == a and uob(uOO(a,b)) == b or uoa(uOO(a,b)) == b and uob(uOO(a,b)) == a) for a in range(100) for b in range(100))
assert all(uoa(q) < 100 and uob(q) < 100 for q in range(2550))
@table(1275,2)
def ump(q: Nat, k: Nat) -> Nat:
    return uap(uma(q),k)+uap(umb(q),k)
@table(uW,2550,2)
def uoq(w: Nat, q: Nat, k: Nat) -> Nat:
    return uop(w,uoa(q),k)+uop(w,uob(q),k)
def ulam(w: Nat, i: Nat) -> Real:
    return uz(w,1)/(uY(i)/100000)
def uRR(w: Nat, i: Nat) -> Real:
    return uX(i)/100000*ulam(w,i)
def upz(q: Nat, k: Nat, a: Nat) -> Real:
    return qm_product(ue(uqa(q)),0,ul(uqa(q),k),ue(uqb(q)),0,ul(uqb(q),k),a)
@table(uQ(),5,5)
def Ez(q: Nat, a: Nat, b: Nat) -> Nat:
    return 0 if upz(q,0,a)*upz(q,1,b) == 0 else 1
def uchk(w: Nat) -> Nat:
    @table(84,84,16,16)
    def t(a: Nat, b: Nat, i: Nat, j: Nat) -> Real:
        return ut2(w,a,b,i,j)
    @table(16,16,84,84)
    def tT(i: Nat, j: Nat, a: Nat, b: Nat) -> Real:
        return t(a,b,i,j)
    n = 1+sum(t(a,b,i,j)*t(a,b,i,j) for a in range(84) for b in range(84) for j in range(16) for i in range(16))/4
    @table(84,84,16)
    def tz(a: Nat, b: Nat, j: Nat) -> Nat:
        return sum(0 if t(a,b,i,j) == 0 else 1 for i in range(16))
    @table(84,84)
    def P(a: Nat, c: Nat) -> Real:
        return sum(0 if tz(a,b,j) == 0 or tz(c,b,j) == 0 else sum(t(a,b,i,j)*t(c,b,i,j) for i in range(16)) for b in range(84) for j in range(16))/2
    @table(16,16)
    def H(j: Nat, k: Nat) -> Real:
        return sum(t(a,b,i,j)*t(a,b,i,k) for a in range(84) for b in range(84) for i in range(16))/2
    def ga(p: Nat, q: Nat) -> Real:
        return (((n if p == q else 0) - H(q,p)) if q < 16 else 0) if p < 16 else 0 if q < 16 else P(p-16,q-16)
    @table(100,uP())
    def Up(p: Nat, a: Nat) -> Real:
        return sum(uU(w,p,m)*uK(m,a) for m in range(50))
    @table(100,uP())
    def gU(p: Nat, b: Nat) -> Real:
        return sum((ga(p,q) if p%2 == q%2 else 0)*Up(q,b) for q in range(100))
    @table(uP(),uP())
    def Pp(a: Nat, b: Nat) -> Real:
        return sum(Up(p,a)*gU(p,b) for p in range(100))
    @table(uNP())
    def cen(A: Nat) -> Real:
        return ucen(w,A)
    @table(uNP(),uNP())
    def X(A: Nat, B: Nat) -> Real:
        return urho(A,B)*(cen(A)-cen(B))**2
    @table(uNP(),uNP())
    def top(A: Nat, B: Nat) -> Real:
        return boys(8,X(A,B))
    @table(uNP(),uNP(),9)
    def F(A: Nat, B: Nat, k: Nat) -> Real:
        return upf(A,B,k)*qm_boys_down(k,8-k,X(A,B),exp(-X(A,B)),top(A,B))
    @table(uH(),uH())
    def J00(h: Nat, g: Nat) -> Real:
        return 0 if uev(uht(h,0),uht(g,0),uht(h,1),uht(g,1)) != 0 else (-real(1))**(uht(g,0)+uht(g,1)+uht(g,2))*(ucx(uht(h,0)+uht(g,0))*(ucx(uht(h,1)+uht(g,1))*sum(qm_gauss_coefficient(uht(h,2)+uht(g,2),k,cen(uhP(h))-cen(uhP(g)))*F(uhP(h),uhP(g),(uht(h,0)+uht(g,0))//2+(uht(h,1)+uht(g,1))//2+k) for k in range(uht(h,2)+uht(g,2)+1))))
    @table(uQ(),3,5)
    def E1(q: Nat, k: Nat, a: Nat) -> Real:
        return upr(w,uqa(q),uqb(q),k,a)
    @table(uQ(),5,5,5)
    def E(q: Nat, a: Nat, b: Nat, c: Nat) -> Real:
        return E1(q,0,a)*(E1(q,1,b)*E1(q,2,c))
    @table(uH(),uQ())
    def J10(h: Nat, q: Nat) -> Real:
        return 0 if uev(uql(q,0),uht(h,0),uql(q,1),uht(h,1)) != 0 else sum(0 if Ez(q,a,b) == 0 else E(q,a,b,c)*J00(h,uhi(q,a,b,c)) for a in range(uql(q,0)+1) for b in range(uql(q,1)+1) for c in range(uql(q,2)+1))
    @table(uH(),1275)
    def J20(h: Nat, q: Nat) -> Real:
        return 0 if uev(ump(q,0),uht(h,0),ump(q,1),uht(h,1)) != 0 else sum(uK(uma(q),uKl(uma(q))+a)*sum(uK(umb(q),uKl(umb(q))+b)*J10(h,uQQ(uKl(uma(q))+a,uKl(umb(q))+b)) for b in range(uKn(umb(q)))) for a in range(uKn(uma(q))))
    @table(1275,uQ())
    def J12(h: Nat, q: Nat) -> Real:
        return 0 if uev(uql(q,0),ump(h,0),uql(q,1),ump(h,1)) != 0 else sum(0 if Ez(q,a,b) == 0 else E(q,a,b,c)*J20(uhi(q,a,b,c),h) for a in range(uql(q,0)+1) for b in range(uql(q,1)+1) for c in range(uql(q,2)+1))
    @table(1275,1275)
    def J22(h: Nat, q: Nat) -> Real:
        return 0 if uev(ump(q,0),ump(h,0),ump(q,1),ump(h,1)) != 0 else sum(uK(uma(q),uKl(uma(q))+a)*sum(uK(umb(q),uKl(umb(q))+b)*J12(h,uQQ(uKl(uma(q))+a,uKl(umb(q))+b)) for b in range(uKn(umb(q)))) for a in range(uKn(uma(q))))
    @table(1275,100,50)
    def J42a(h: Nat, p: Nat, m: Nat) -> Real:
        return 0 if uev(uop(w,p,0)+uap(m,0),ump(h,0),uop(w,p,1)+uap(m,1),ump(h,1)) != 0 else sum(uU(w,p,uUl(w,p)+a)*J22(h,uMM(uUl(w,p)+a,m)) for a in range(uUn(w,p)))
    @table(1275,2550)
    def J42(h: Nat, q: Nat) -> Real:
        return 0 if uev(uoq(w,q,0),ump(h,0),uoq(w,q,1),ump(h,1)) != 0 else sum(uU(w,uob(q),uUl(w,uob(q))+a)*J42a(h,uoa(q),uUl(w,uob(q))+a) for a in range(uUn(w,uob(q))))
    @table(2550,1275)
    def J24(h: Nat, q: Nat) -> Real:
        return J42(q,h)
    @table(2550,100,50)
    def J44a(h: Nat, p: Nat, m: Nat) -> Real:
        return 0 if uev(uop(w,p,0)+uap(m,0),uoq(w,h,0),uop(w,p,1)+uap(m,1),uoq(w,h,1)) != 0 else sum(uU(w,p,uUl(w,p)+a)*J24(h,uMM(uUl(w,p)+a,m)) for a in range(uUn(w,p)))
    @table(2550,2550)
    def J44(h: Nat, q: Nat) -> Real:
        return 0 if uev(uoq(w,q,0),uoq(w,h,0),uoq(w,q,1),uoq(w,h,1)) != 0 else sum(uU(w,uob(q),uUl(w,uob(q))+a)*J44a(h,uoa(q),uUl(w,uob(q))+a) for a in range(uUn(w,uob(q))))
    def g2(p: Nat, q: Nat, r: Nat, s: Nat) -> Real:
        return J44(uOO(p,q),uOO(r,s)) if p%2 == q%2 and r%2 == s%2 else 0
    def W(p: Nat, q: Nat, r: Nat, s: Nat) -> Real:
        return g2(p,r,q,s)-g2(p,s,q,r)
    E2 = (sum(0 if g2(i,k,j,l) == 0 and g2(i,l,j,k) == 0 else W(i,j,k,l)*(((n if i == k else 0)-H(k,i) if j == l else 0)-((n if l == i else 0)-H(l,i) if j == k else 0)+(H(k,j) if l == i else 0)-(H(l,j) if i == k else 0)+sum(tT(k,l,a,b)*tT(i,j,a,b) for a in range(84) for b in range(84))/2) for i in range(16) for j in range(16) for k in range(16) for l in range(16))
      + 4*sum(W(i,16+a,i,16+c)*P(a,c) for i in range(16) for a in range(84) for c in range(84))
      - 4*sum(0 if t(a,b,j,k) == 0 else t(a,b,j,k)*sum(0 if t(c,b,j,i) == 0 else t(c,b,j,i)*W(i,16+a,k,16+c) for i in range(16) for c in range(84)) for a in range(84) for k in range(16) for b in range(84) for j in range(16))
      + 2*sum(2*sum(0 if t(a,b,i,j) == 0 else t(a,b,i,j)*(2*W(16+a,16+b,i,j)+sum(0 if tT(i,j,c,d) == 0 else tT(i,j,c,d)*W(16+a,16+b,16+c,16+d) for c in range(84) for d in range(84))/2) for j in range(16) for i in range(j)) for a in range(84) for b in range(a)))/4
    T = sum(Pp(a,b)*uTp(w,a,b) for a in range(uP()) for b in range(uP()))
    V = E2 - sum(0 if Pp(a,b) == 0 else Pp(a,b)*(7*uVp(w,0,a,b)+8*uVp(w,uz(w,1),a,b)) for a in range(uP()) for b in range(uP()))
    def R0(c: Nat) -> Real:
        return (uRR(w,ust(w)+c)+uRR(w,ust(w)+c+1))/2
    @table(ust(w+1)-ust(w),uJ(),2)
    def G(c: Nat, j: Nat, k: Nat) -> Real:
        return sum(0 if Pp(a,b) == 0 else Pp(a,b)*uGp(w,j,-R0(c),k,a,b) for a in range(uP()) for b in range(uP()))
    def val(c: Nat, la: Real, R: Real) -> Real:
        return la**2*T+la*(V+n*(7/R+8/(R+uz(w,1))+56/uz(w,1)+0.000016)-sum(uc(j)*((1-ut(j)*(R0(c)-R)**2)*G(c,j,0)+2*ut(j)*(R0(c)-R)*G(c,j,1)) for j in range(uJ())))
    return sum(0 if 0 <= T and 0 < n and 0 <= sum(uc(j)*ut(j)*G(c,j,0) for j in range(uJ())) and show(max(max(val(c,ulam(w,ust(w)+c),uRR(w,ust(w)+c)),val(c,ulam(w,ust(w)+c),uRR(w,ust(w)+c+1))),max(val(c,ulam(w,ust(w)+c+1),uRR(w,ust(w)+c)),val(c,ulam(w,ust(w)+c+1),uRR(w,ust(w)+c+1))))/n) <= uTop else 1 for c in range(ust(w+1)-ust(w)))
assert ust(0) == 0 and uX(0) == 200000 and uY(0) == 520000 and uX(ust(uW)) == 500000 and uY(ust(uW)) == 220000 and 0 < uW and uW <= 49 and all(0 < uz(w,1) and ust(w) < ust(w+1) and all(0 < uX(ust(w)+c) and 0 < uY(ust(w)+c) for c in range(ust(w+1)-ust(w)+1)) for w in range(uW))
assert all(uW <= 7*a+b or uchk(7*a+b) == 0 for a in range(7) for b in range(7))

def sl(a: Nat) -> Nat: ...
def pn(a: Nat) -> Nat: ...
def pix(a: Nat, u: Nat) -> Nat: ...
def pe(P: Nat) -> Real: ...
def dd(a: Nat, u: Nat) -> Real: ...
def hn(x: Nat) -> Nat: ...
def hcd(s: Nat, x: Nat, t: Nat) -> Real: ...
def hm(x: Nat, t: Nat, k: Nat) -> Nat: ...
def al(x: Nat) -> Nat: ...
def PPi(P: Nat, Q: Nat) -> Nat: ...
def ppe(P: Nat) -> Real: ...
def ppl(P: Nat) -> Nat: ...
def oJ() -> Nat: ...
def oc(j: Nat) -> Real: ...
def ot(j: Nat) -> Real: ...
def nS() -> Nat: ...
def nPP() -> Nat: ...
@table(25,6)
def hc(x: Nat, t: Nat) -> Real:
    return hcd(0,x,t)+hcd(1,x,t)+hcd(2,x,t)
assert all(0 <= ot(j) for j in range(oJ()))
assert all(0 < pe(pix(a,u)) for a in range(nS()) for u in range(pn(a)))
assert all(ppe(PPi(pix(a,u),pix(c,v))) == pe(pix(a,u))+pe(pix(c,v)) and ppl(PPi(pix(a,u),pix(c,v))) == sl(a)+sl(c) for a in range(nS()) for c in range(nS()) for u in range(pn(a)) for v in range(pn(c)))
assert all(al(x) < 5 and all(hm(x,t,0)+hm(x,t,1)+hm(x,t,2) == al(x) for t in range(hn(x))) for x in range(25))
@table(9,9,9)
def tw(n: Nat, m: Nat, k: Nat) -> Real:
    return choose(m,k)*gm(n+k)*gm(m-k)
@table(9,9,9,9,9,9,9)
def TT(n0: Nat, n1: Nat, n2: Nat, m0: Nat, m1: Nat, m2: Nat, k: Nat) -> Real:
    return sum(tw(n0,m0,a)*(tw(n1,m1,b)*tw(n2,m2,c)) if a+b+c == k else 0 for a in range(m0+1) for b in range(m1+1) for c in range(m2+1))
@table(25,25,25,25,9)
def Ang(x: Nat, y: Nat, z: Nat, w: Nat, k: Nat) -> Real:
    return sum(hc(x,a)*hc(z,c)*sum(hc(y,b)*hc(w,d)*TT(hm(x,a,0)+hm(z,c,0),hm(x,a,1)+hm(z,c,1),hm(x,a,2)+hm(z,c,2),hm(y,b,0)+hm(w,d,0),hm(y,b,1)+hm(w,d,1),hm(y,b,2)+hm(w,d,2),k) for b in range(hn(y)) for d in range(hn(w))) for a in range(hn(x)) for c in range(hn(z)))
@table(nPP(),oJ(),9)
def RB(Q: Nat, j: Nat, k: Nat) -> Real:
    return oc(j)*((ot(j)/(ppe(Q)+ot(j)))**k/sqrt(ppe(Q)+ot(j))**(ppl(Q)-k+3))
@table(nPP(),oJ())
def RS(Q: Nat, j: Nat) -> Real:
    return ppe(Q)*ot(j)/(ppe(Q)+ot(j))
@table(nPP(),9,nPP())
def Rad0(P: Nat, k: Nat, Q: Nat) -> Real:
    return 0 if ppl(Q) < k else sum(RB(Q,j,k)/sqrt(ppe(P)+RS(Q,j))**(ppl(P)+k+3) for j in range(oJ()))
@table(nS(),nS(),9,nPP())
def Rad1(b: Nat, d: Nat, k: Nat, P: Nat) -> Real:
    return sum(dd(b,u)*sum(dd(d,v)*Rad0(P,k,PPi(pix(b,u),pix(d,v))) for v in range(pn(d))) for u in range(pn(b)))
def Rad(b: Nat, d: Nat, k: Nat, a: Nat, c: Nat) -> Real:
    return sum(dd(a,u)*sum(dd(c,v)*Rad1(b,d,k,PPi(pix(a,u),pix(c,v))) for v in range(pn(c))) for u in range(pn(a)))
def nM() -> Nat: ...
def sh(p: Nat) -> Nat: ...
def an(p: Nat) -> Nat: ...

def nL(L: Nat) -> Nat: ...
def LK(K: Nat) -> Nat: ...
def pos(L: Nat, a: Nat, b: Nat) -> Nat: ...
def s1(L: Nat, i: Nat) -> Nat: ...
def s2(L: Nat, i: Nat) -> Nat: ...
def CGd(s: Nat, K: Nat, x: Nat, y: Nat) -> Real: ...
def nmax() -> Nat: ...
def g0(A: Nat, p: Nat, q: Nat) -> Real: ...
def lrI(m: Nat, L: Nat, i: Nat, s: Nat, k: Nat) -> Nat: ...
def lrS(m: Nat, L: Nat, i: Nat, s: Nat) -> Real: ...
def lrD(s: Nat, i: Nat) -> Nat: ...
def lrN() -> Nat: ...
@table(81,25,25)
def CG(K: Nat, x: Nat, y: Nat) -> Real:
    return CGd(0,K,x,y)+CGd(1,K,x,y)+CGd(2,K,x,y)
@table(9,nmax())
def pb(L: Nat, i: Nat) -> Nat:
    return (sl(s1(L,i))+sl(s2(L,i))) % 2
assert all(sh(p) < nS() and an(p) < 25 and al(an(p)) == sl(sh(p)) for p in range(nM()))
assert all(sl(a) < 5 and all(sum(1 if sh(p) == a and an(p) == x else 0 for p in range(nM())) == sum(1 if sl(a)*sl(a)+m == x else 0 for m in range(2*sl(a)+1)) for x in range(25)) for a in range(nS()))
assert all(LK(K) < 9 for K in range(81))
assert all(nL(L) <= 2000 and all(s1(L,i) < nS() and s2(L,i) < nS() and pos(L,s1(L,i),s2(L,i)) == i for i in range(nL(L))) and all(nL(L) <= pos(L,a,b) or s1(L,pos(L,a,b)) == a and s2(L,pos(L,a,b)) == b for a in range(nS()) for b in range(nS())) for L in range(9))
@table(81,5,5,25,25,9)
def A1(K: Nat, l3: Nat, l4: Nat, x: Nat, y: Nat, k: Nat) -> Real:
    return sum(CG(K,l3*l3+m,l4*l4+n)*Ang(x,y,l3*l3+m,l4*l4+n,k) for m in range(2*l3+1) for n in range(2*l4+1))
def A2(K: Nat, l1: Nat, l2: Nat, J: Nat, l3: Nat, l4: Nat, k: Nat) -> Real:
    return sum(CG(K,l1*l1+m,l2*l2+n)*A1(J,l3,l4,l1*l1+m,l2*l2+n,k) for m in range(2*l1+1) for n in range(2*l2+1))
@table(9,5,5,5,5,9)
def A3(L: Nat, l1: Nat, l2: Nat, l3: Nat, l4: Nat, k: Nat) -> Real:
    return A2(L*L,l1,l2,L*L,l3,l4,k)
eps1 = 1/real(10)**27
assert all(abs(A2(K,a,b,J,c,d,k)-(A3(LK(K),a,b,c,d,k) if K == J else 0)) <= eps1 for K in range(81) for J in range(81) for a in range(5) for b in range(5) for c in range(5) for d in range(5) for k in range(9))
@table(nS(),nS(),9,nS(),nS())
def RadU(b: Nat, d: Nat, k: Nat, c: Nat, P: Nat) -> Real:
    return sum(dd(c,v)*Rad1(b,d,k,PPi(P,pix(c,v))) for v in range(pn(c)))
@table(nS(),nS(),9,nS(),nS())
def RadT(b: Nat, d: Nat, k: Nat, a: Nat, c: Nat) -> Real:
    return sum(dd(a,u)*RadU(b,d,k,c,pix(a,u)) for u in range(pn(a)))
assert all(abs(RadT(b,d,k,a,c)) <= 100000000000 for a in range(nS()) for b in range(nS()) for c in range(nS()) for d in range(nS()) for k in range(9))
@table(9,nmax(),nmax())
def OmL(L: Nat, i: Nat, j: Nat) -> Real:
    return sum(A3(L,sl(s1(L,i)),sl(s2(L,i)),sl(s1(L,j)),sl(s2(L,j)),k)*RadT(s2(L,i),s2(L,j),k,s1(L,i),s1(L,j)) for k in range(9)) + (0.000000001 if i == j else 0) if i < nL(L) and j < nL(L) else 0
# Unpacking of the certificate. The proof uses nothing about these values.
@table(lrN())
def lrZ(i: Nat) -> Nat:
    return lrD(0,i)+256*lrD(1,i)+65536*lrD(2,i)+16777216*lrD(3,i)
@table(lrN())
def lrV(i: Nat) -> Nat:
    return 33554432+lrZ(i)//2 if lrZ(i)%2 == 0 else 33554432-(lrZ(i)+1)//2
def lrdot(a: Nat, b: Nat, n: Nat) -> Real:
    return real(sum(lrV(a+k)*lrV(b+k) for k in range(n))+n*1125899906842624)-real(33554432*sum(lrV(a+k)+lrV(b+k) for k in range(n)))
def lrM(m: Nat, L: Nat, i: Nat, j: Nat) -> Real:
    return 0 if nL(L) <= i or nL(L) <= j or pb(L,i) != pb(L,j) else sum(lrS(m,L,i,s)*lrS(m,L,j,s)*lrdot(lrI(m,L,i,s,0),lrI(m,L,j,s,0),min(lrI(m,L,i,s,1),lrI(m,L,j,s,1))) for s in range(2)) + (1/real(2)**45 if i == j else 0)
@table(9,nmax(),nmax())
def Cm(L: Nat, i: Nat, j: Nat) -> Real:
    return 0 if i < nL(L) and j < nL(L) and pb(L,i) != pb(L,j) else lrM(6,L,i,j)
def OC(L: Nat, j: Nat, k: Nat) -> Real:
    return sum(0 if pb(L,j) != pb(L,l) else OmL(L,k,l)*Cm(L,j,l) for l in range(nL(L)))
@table(9,nmax(),nmax())
def OCt(L: Nat, j: Nat, k: Nat) -> Real:
    return (0 if pb(L,j) != pb(L,k) else OC(L,j,k)) if k < nL(L) and j < nL(L) else 0
@table(9,nmax(),nmax())
def Wm(L: Nat, i: Nat, j: Nat) -> Real:
    return 2*Cm(L,i,j)-(0 if pb(L,i) != pb(L,j) else sum(0 if pb(L,i) != pb(L,k) else Cm(L,i,k)*OCt(L,j,k) for k in range(nL(L)))) if i < nL(L) and j < nL(L) else 0
@table(9,25,25,25,25)
def PR(L: Nat, x: Nat, y: Nat, z: Nat, w: Nat) -> Real:
    return sum(CG(K,x,y)*CG(K,z,w) if LK(K) == L else 0 for K in range(81))
def Ten(t: Nat, L: Nat, x: Nat, y: Nat, z: Nat, w: Nat) -> Real:
    return PR(L,x,y,z,w) if t == 0 else PR(L,y,x,w,z) if t == 1 else PR(L,x,z,w,y) if t == 2 else PR(L,y,w,z,x) if t == 3 else PR(L,x,w,z,y) if t == 4 else PR(L,y,z,w,x)
@table(5,5,5,5,6,9,9)
def rc(a: Nat, b: Nat, c: Nat, d: Nat, t: Nat, J: Nat, L: Nat) -> Real:
    return sum(Ten(t,J,a*a+x,b*b+y,c*c+z,d*d+w)*PR(L,a*a+x,b*b+y,c*c+z,d*d+w) for x in range(2*a+1) for y in range(2*b+1) for z in range(2*c+1) for w in range(2*d+1))/(2*L+1)
assert all(abs(PR(J,x,y,z,w)) <= 20 and all(abs(Ten(t,J,x,y,z,w)-sum(rc(al(x),al(y),al(z),al(w),t,J,L)*PR(L,x,y,z,w) for L in range(9))) <= eps1 for t in range(6)) for x in range(25) for y in range(25) for z in range(25) for w in range(25) for J in range(9))
@table(6,9,nmax(),nmax())
def Du(m: Nat, L: Nat, i: Nat, j: Nat) -> Real:
    return lrM(m,L,i,j)
def Ds(m: Nat, L: Nat, a: Nat, b: Nat, c: Nat, d: Nat) -> Real:
    return Du(m,L,pos(L,a,b),pos(L,c,d)) if pos(L,a,b) < nL(L) and pos(L,c,d) < nL(L) else 0
def cog(A: Nat, t: Nat, L: Nat, a: Nat, b: Nat, c: Nat, d: Nat) -> Real:
    return Ds(2+A,L,a,c,d,b)-Ds(A,L,a,c,d,b) if t == 2 else Ds(2+A,L,b,d,c,a)-Ds(A,L,b,d,c,a) if t == 3 else 2*Ds(2+A,L,a,d,c,b) if t == 4 else 2*Ds(2+A,L,b,c,d,a)
@table(2,9,nmax(),nmax())
def Ym(A: Nat, L: Nat, i: Nat, j: Nat) -> Real:
    return -sum(cog(A,t+2,J,s1(L,i),s2(L,i),s1(L,j),s2(L,j))*rc(sl(s1(L,i)),sl(s2(L,i)),sl(s1(L,j)),sl(s2(L,j)),t+2,J,L) for t in range(4) for J in range(9))/2 if i < nL(L) and j < nL(L) and pb(L,i) == pb(L,j) else 0
def Ys(A: Nat, L: Nat, a: Nat, b: Nat, c: Nat, d: Nat) -> Real:
    return Ym(A,L,pos(L,a,b),pos(L,c,d)) if pos(L,a,b) < nL(L) and pos(L,c,d) < nL(L) else 0
def coa(A: Nat, t: Nat, L: Nat, a: Nat, b: Nat, c: Nat, d: Nat) -> Real:
    return Ys(A,L,a,b,c,d) if t == 0 else Ys(A,L,b,a,d,c) if t == 1 else cog(A,t,L,a,b,c,d)
def zerr(A: Nat, a: Nat, b: Nat, c: Nat, d: Nat) -> Real:
    @table(6,9)
    def co(t: Nat, J: Nat) -> Real:
        return coa(A,t,J,a,b,c,d)
    return sum(abs(sum(co(t,J)*rc(sl(a),sl(b),sl(c),sl(d),t,J,L) for t in range(6) for J in range(9)))*20 for L in range(9))+sum(abs(co(t,J))*eps1 for t in range(6) for J in range(9))
assert all(zerr(A,a,b,c,d) <= 0.00000000000000001 for A in range(2) for a in range(nS()) for b in range(nS()) for c in range(nS()) for d in range(nS()))
assert all(psd(nL(L), lambda i, j: Du(m,L,i,j)) for L in range(9) for m in range(6))
assert all(psd(nL(L), lambda i, j: Wm(L,i,j)/2-Du(4+A,L,i,j)-Ym(A,L,i,j)) for L in range(9) for A in range(2))
assert all(pb(L,i) == pb(L,j) or OmL(L,i,j) == 0 for L in range(9) for i in range(nL(L)) for j in range(nL(L)))
def Df(m: Nat, p: Nat, q: Nat, r: Nat, s: Nat) -> Real:
    return sum(Ds(m,L,sh(p),sh(q),sh(r),sh(s))*PR(L,an(p),an(q),an(r),an(s)) for L in range(9))
@table(2,nM(),nM())
def Sg(A: Nat, p: Nat, q: Nat) -> Real:
    return sum(0 if g0(A,r,s) == 0 else g0(A,r,s)*(Df(A,p,q,r,s)+Df(A,r,s,p,q)) for r in range(nM()) for s in range(nM()))
@table(2,nM(),nM())
def Fa(A: Nat, p: Nat, q: Nat) -> Real:
    return Sg(A,p,q)-sum(Df(A,p,r,q,r)+3*Df(2+A,p,r,q,r)-2*Df(4+A,r,p,r,q)-2*Df(4+A,p,r,q,r)+Df(4+A,r,p,q,r)+Df(4+A,p,r,r,q) for r in range(nM()))
def Ca(A: Nat) -> Real:
    return -sum(g0(A,p,q)*Sg(A,p,q)/2+4*Df(4+A,p,q,p,q)-2*Df(4+A,p,q,q,p) for p in range(nM()) for q in range(nM()))-real(nM())**4*0.00000000000000002

def ms(m: Nat) -> Nat: ...
def mn(m: Nat) -> Nat: ...
def mth(m: Nat) -> Real: ...
def mc(j: Nat) -> Real: ...
def me(j: Nat) -> Real: ...
def mzi(j: Nat) -> Nat: ...
def nT() -> Nat: ...
def Tm(T: Nat) -> Nat: ...
def Ta(T: Nat) -> Real: ...
def Tzi(T: Nat) -> Nat: ...
def TL(T: Nat) -> Nat: ...
def nE() -> Nat: ...
def eT(e: Nat) -> Nat: ...
def eI(e: Nat) -> Nat: ...
def ei(e: Nat) -> Nat: ...
def ba(i: Nat) -> Real: ...
def bzi(i: Nat) -> Nat: ...
def bl(i: Nat, k: Nat) -> Nat: ...
@table(9)
def ZZ(i: Nat) -> Real:
    return 0 if i == 0 else 5.2 if i == 1 else -real(2) if i == 2 else 2 if i == 3 else 3.25 if i == 4 else 6.5
assert all(0 <= me(ms(m)+j) for m in range(7) for j in range(mn(m)))
assert all(0 < Ta(T) and Tm(T) < 7 for T in range(nT()))
assert all(eT(e) < nT() and eI(e) < nT() and Tm(eI(e)) == 0 and Ta(eT(e)) == ba(ei(e)) and Ta(eI(e)) == ba(ei(e)) and Tzi(eT(e)) == bzi(ei(e)) and Tzi(eI(e)) == bzi(ei(e)) for e in range(nE()))
assert ms(0) == 0 and mn(0) == 1 and mc(0) == 1 and me(0) == 0 and mth(0) == 0
def nJ() -> Nat: ...
@table(nT(),nJ())
def ta(T: Nat, j: Nat) -> Real:
    return Ta(T)+me(j)
@table(nT(),nJ())
def tzz(T: Nat, j: Nat) -> Real:
    return me(j)*(ZZ(mzi(j))-ZZ(Tzi(T)))/ta(T,j)
@table(nT(),nJ())
def tcc(T: Nat, j: Nat) -> Real:
    return mc(j)*exp(-(Ta(T)*me(j)/ta(T,j))*(ZZ(mzi(j))-ZZ(Tzi(T)))**2)
def rawt(a: Real, b: Real, y: Real, z: Real, n: Nat, k: Nat) -> Real:
    p = a+b
    d = z-y
    s = b/p*d
    return exp(-(a*s*d))*(y+s)**k/sqrt(p)**(n+3)
def RawF(T: Nat, U: Nat, n: Nat, k: Nat) -> Real:
    D = ZZ(Tzi(U))-ZZ(Tzi(T))
    return sum(tcc(T,ms(Tm(T))+i)*sum(tcc(U,ms(Tm(U))+j)*rawt(ta(T,ms(Tm(T))+i),ta(U,ms(Tm(U))+j),tzz(T,ms(Tm(T))+i),D+tzz(U,ms(Tm(U))+j),n,k) for j in range(mn(Tm(U)))) for i in range(mn(Tm(T))))
@table(nT(),nT(),8,15)
def RawT(T: Nat, U: Nat, n: Nat, k: Nat) -> Real:
    return RawF(T,U,2*n,k) if U <= T and 2*n+k <= TL(T)+TL(U) else 0
def Raw(T: Nat, U: Nat, n: Nat, k: Nat) -> Real:
    return RawT(T,U,n//2,k) if n%2 == 0 and U <= T and n+k <= TL(T)+TL(U) else RawF(T,U,n,k)
@table(20)
def gz(n: Nat) -> Nat:
    return 0 if gm(n) == 0 else 1
def MomF(T: Nat, U: Nat, n: Nat, m: Nat) -> Real:
    return sum(0 if gz(m-k) == 0 else choose(m,k)*gm(m-k)*Raw(T,U,n+(m-k),k) for k in range(m+1))
@table(nT(),nT(),8,15)
def MomT(T: Nat, U: Nat, n: Nat, k: Nat) -> Real:
    return MomF(T,U,2*n,k) if U <= T and 2*n+k <= TL(T)+TL(U) else 0
def Mom(T: Nat, U: Nat, n: Nat, k: Nat) -> Real:
    return MomT(T,U,n//2,k) if n%2 == 0 and U <= T and n+k <= TL(T)+TL(U) else MomF(T,U,n,k)
@table(6,6,9,9)
def bino(A: Nat, B: Nat, m: Nat, k: Nat) -> Real:
    return (ZZ(A)-ZZ(B))**(m-k)*choose(m,k)
def G1(T: Nat, a: Nat, b: Nat, c: Nat, U: Nat, d: Nat, e: Nat, f: Nat) -> Real:
    return 0 if gz(a+d) == 0 or gz(b+e) == 0 else gm(a+d)*gm(b+e)*sum(bino(Tzi(T),Tzi(U),f,k)*Mom(T,U,a+d+(b+e),c+k) for k in range(f+1))
def G0(T: Nat, a: Nat, b: Nat, c: Nat, U: Nat, d: Nat, e: Nat, f: Nat) -> Real:
    return G1(T,a,b,c,U,d,e,f) if U <= T else G1(U,d,e,f,T,a,b,c)
@table(nE(),8)
def dc(e: Nat, s: Nat) -> Real:
    i = ei(e)
    return 1 if s == 7 else mth(Tm(eT(e)))*(-(real(bl(i,s))*(real(bl(i,s))-1))/2 if s < 3 else -(2*ba(i)**2) if s < 6 else ba(i)*(2*(real(bl(i,0))+bl(i,1)+bl(i,2))+3))
@table(nE(),8,3)
def dl(e: Nat, s: Nat, k: Nat) -> Nat:
    return bl(ei(e),k)-2 if s == k else bl(ei(e),k)+2 if s == k+3 else bl(ei(e),k)
def dT(e: Nat, s: Nat) -> Nat:
    return eT(e) if s == 7 else eI(e)
def GEf(e: Nat, f: Nat) -> Real:
    return sum(0 if dc(e,s) == 0 else dc(e,s)*sum(0 if dc(f,t) == 0 else dc(f,t)*G0(dT(f,t),dl(f,t,0),dl(f,t,1),dl(f,t,2),dT(e,s),dl(e,s,0),dl(e,s,1),dl(e,s,2)) for t in range(8)) for s in range(8))
@table(nE(),nE())
def GE(e: Nat, f: Nat) -> Real:
    return GEf(e,f)

def ny() -> Nat: ...
def yt(k: Nat) -> Nat: ...
def bn(b: Nat) -> Nat: ...
def be(b: Nat, j: Nat) -> Nat: ...
def bcd(b: Nat, j: Nat) -> Real: ...
def de(m: Nat, i: Nat) -> Nat: ...
def Lam(k: Nat, j: Nat) -> Real: ...
def cs(A: Nat) -> Nat: ...
def cn(A: Nat) -> Nat: ...
def sr(i: Nat) -> Real: ...
def sk(A: Nat, l: Nat, i: Nat) -> Real: ...
def snd0(A: Nat, l: Nat, i: Nat) -> Nat: ...
def delta() -> Real: ...
def bmax() -> Nat: ...
@table(2*ny(),bmax())
def bc(b: Nat, j: Nat) -> Real:
    return (dd(sh(b%nM()),j//hn(an(b%nM())))*hc(an(b%nM()),j%hn(an(b%nM()))) if j < bn(b) else 0) if b < 2*nM() else bcd(b,j)
def vt(g: Nat, k: Nat) -> Nat:
    return yt(k) if g == 0 else 4 if g == 2 else 0
def vb(g: Nat, k: Nat) -> Nat:
    return k if g == 0 or g == 3 else ny()+k
def vi(g: Nat, k: Nat, j: Nat) -> Nat:
    return de(vt(g,k),be(vb(g,k),j))
assert all(vt(g,k) < 7 and all(vi(g,k,j) < nE() and Tm(eT(vi(g,k,j))) == vt(g,k) and ei(vi(g,k,j)) == be(vb(g,k),j) and 0 < ba(be(vb(g,k),j)) for j in range(bn(vb(g,k)))) for g in range(4) for k in range(ny()))
@table(nE(),2,ny())
def EV(e: Nat, g: Nat, k: Nat) -> Real:
    return sum(bc(vb(2*g,k),j)*GE(e,vi(2*g,k,j)) for j in range(bn(vb(2*g,k))))
@table(2,ny(),4,ny())
def VV(g: Nat, k: Nat, h: Nat, l: Nat) -> Real:
    return sum(bc(vb(h,l),j)*EV(vi(h,l,j),g,k) for j in range(bn(vb(h,l))))
def vlo(A: Nat, a: Real, b: Real) -> Real:
    return sum(min(mc(ms(A+1)+j)*exp(-me(ms(A+1)+j)*a**2),(mc(ms(A+1)+j) if me(ms(A+1)+j) == 0 else 0) if b == 0 else mc(ms(A+1)+j)*exp(-me(ms(A+1)+j)*b**2)) for j in range(mn(A+1)))/mth(A+1)
@table(3,8000)
def sw(A: Nat, i: Nat) -> Real:
    return vlo(A,sr(i),sr(i+1))
def skl(A: Nat, l: Nat, i: Nat) -> Real:
    return sk(A,l,i) if snd0(A,l,i) == 0 else 150
def ssl(A: Nat, l: Nat, i: Nat) -> Real:
    return (sk(A,l,i+1)-skl(A,l,i))/(sr(i+1)-sr(i))
assert sr(0) == 0 and 0 <= sr(8000) and all(0 <= sr(i) and sr(i) < sr(i+1) for i in range(8000))
assert all(0 < mth(A+1) and all(mzi(ms(A+1)+j) == A for j in range(mn(A+1))) and 0 <= vlo(A,sr(8000),0) and all(snd0(A,7,i) == 0 for i in range(8000)) and sum((2*l+1)*sum(0 if snd0(A,l,i) == 0 else 1 for i in range(8000)) for l in range(7)) <= cn(A) and all(0 <= sk(A,l,8000) and all(max(skl(A,l,i)+skl(A,l,i)**2,sk(A,l,i+1)+sk(A,l,i+1)**2)+max(sr(i)*ssl(A,l,i),sr(i+1)*ssl(A,l,i)) <= real(l)*(real(l)+1)+2*min(sr(i)**2*sw(A,i),sr(i+1)**2*sw(A,i)) for i in range(8000)) for l in range(8)) for A in range(3))
assert all(cs(A)+cn(A) <= ny() and all(yt(cs(A)+i) == A+1 for i in range(cn(A))) and psd(cn(A), lambda i, j: -VV(0,cs(A)+i,3,cs(A)+j)-(1 if i == j else 0)) for A in range(3))
assert ms(4) == ms(1) and ms(2) == ms(1)+mn(1) and ms(3) == ms(1)+(mn(1)+mn(2)) and mn(4) == mn(1)+mn(2)+mn(3) and mth(4) == mth(1)+mth(2)+mth(3) and 0 < delta()
@table(3,ny(),ny())
def RG(g: Nat, k: Nat, l: Nat) -> Real:
    return 0 if g == 1 else VV(1,l,g,k)-sum(Lam(l,j)*VV(0,j,g,k) for j in range(ny()))
def Ec(c: Nat, k: Nat) -> Real:
    return (1 if c == k else 0)-VV(0,c,1,k)
@table(ny(),ny())
def KK(k: Nat, l: Nat) -> Real:
    return 2*Lam(k,l)-VV(1,k,1,l)-sum(Ec(cs(A)+c,k)*Ec(cs(A)+c,l) for A in range(3) for c in range(cn(A)))-(RG(2,k,l)-sum(Lam(k,j)*RG(0,j,l) for j in range(ny())))/delta()

def mesh2(i: Nat) -> Real: ...
def rq(A: Nat, j: Nat) -> Real: ...
def rv(A: Nat, j: Nat) -> Real: ...
def kap(A: Nat) -> Real: ...
def ww() -> Real: ...
def ZQ(A: Nat) -> Real:
    return 7 if A == 0 else 8 if A == 1 else 1
def muL() -> Real:
    return 1/sqrt(ww()+ww())
def me1(i: Nat) -> Real:
    return 0 if i == 0 or i == 15500 else exp(i/500-17)
def Pv(A: Nat, r: Real, R: Real, k: Nat) -> Real:
    return qm_below_poles(0.000000405,-ZQ(A),3,r,R,k)+sum(qm_below_soft(rq(A,j),1/sqrt(ww()+rv(A,j)),3,r,R,k) for j in range(3))+sum(qm_below_gaussian(-mc(ms(A+1)+j),me(ms(A+1)+j),3,r,R,k) for j in range(mn(A+1)))
assert 0 < ww() and all(0 < rv(A,j) for A in range(3) for j in range(3))
assert all(-kap(A) <= Pv(A,me1(i),me1(i+1),0)+sum(min(0,Pv(A,me1(i),me1(i+1),k+1)) for k in range(3)) for A in range(3) for i in range(15500))
def Po(r: Real, R: Real, k: Nat) -> Real:
    return sum(qm_below_gaussian(oc(j),ot(j),3,r,R,k) for j in range(oJ()))
def Ps(r: Real, R: Real, k: Nat) -> Real:
    return qm_below_poles(0,1,2,r,R,k)+qm_below_soft(-real(1),muL(),2,r,R,k)
def me2(i: Nat) -> Real:
    return 0 if i == 0 else exp(mesh2(i))
def omlo(r: Real, R: Real) -> Real:
    return Po(r,R,0)+sum(min(0,Po(r,R,k+1)) for k in range(3))
def wlo(r: Real, R: Real) -> Real:
    return max(0,Ps(r,R,0)+sum(min(0,Ps(r,R,k+1)) for k in range(2)))+0.0002
assert all(1 <= omlo(me2(i),me2(i+1))*wlo(me2(i),me2(i+1)) for i in range(86829))
assert 5000 <= sum(min(oc(j)*exp(-ot(j)*me2(86829)**2),oc(j) if ot(j) == 0 else 0) for j in range(oJ()))
def Pc(m: Nat, s: Real, r: Real, R: Real, k: Nat) -> Real:
    return sum(qm_below_gaussian(s*mc(ms(m)+j),me(ms(m)+j),3,r,R,k) for j in range(mn(m)))
def clo(m: Nat, s: Real, r: Real, R: Real) -> Real:
    return Pc(m,s,r,R,0)+sum(min(0,Pc(m,s,r,R,k+1)) for k in range(3))
def cab(m: Nat, r: Real, R: Real) -> Real:
    return max(-clo(m,1,r,R),-clo(m,-real(1),r,R))
def me3(i: Nat) -> Real:
    return i/4000
assert all(cab(5,me3(i),me3(i+1))**4+cab(6,me3(i),me3(i+1))**4 <= 1 for i in range(88000))
assert cab(5,me3(88000),0)**4+cab(6,me3(88000),0)**4 <= 1

def softC(m: Real, r: Real) -> Real:
    return 2*m/sqrt(pi)*boys(0,m**2*r**2)
def LOW() -> Real:
    return -real(131.7138)
assert 2*nM() <= ny() and cs(3)+cn(3) <= ny() and mth(4) <= 0.99999028
assert all(mth(5+A) == 0 and all(mzi(ms(5+A)+j) == 5 for j in range(mn(5+A))) and psd(nM(), lambda p, q: (1 if p == q else 0)-VV(0,A*nM()+p,0,A*nM()+q)) and all(yt(A*nM()+p) == 5+A and bn(A*nM()+p) == pn(sh(p))*hn(an(p)) and all(ba(be(A*nM()+p,j)) == pe(pix(sh(p),j//hn(an(p)))) and bzi(be(A*nM()+p,j)) == A and all(bl(be(A*nM()+p,j),k) == hm(an(p),j%hn(an(p)),k) for k in range(3)) for j in range(bn(A*nM()+p))) for p in range(nM())) for A in range(2))
def Mo(k: Nat, l: Nat) -> Real:
    return 1 if k == l else 0
def Mx(k: Nat, l: Nat) -> Real:
    return sum((Fa(A,k-A*nM(),l-A*nM()) if A*nM() <= l and l < A*nM()+nM() else 0) if A*nM() <= k and k < A*nM()+nM() else 0 for A in range(2))+((Mo(k-cs(3),l-cs(3)) if cs(3) <= l and l < cs(3)+cn(3) else 0) if cs(3) <= k and k < cs(3)+cn(3) else 0)
Jc = sum(rq(A,j)*softC(1/sqrt(rv(A,j)+rv(B,k)),abs(ZZ(A)-ZZ(B)))*rq(B,k) for A in range(3) for j in range(3) for B in range(3) for k in range(3))
assert LOW() <= show(7/2+8/(2+5.2)+56/5.2-0.024-Jc/2-16*(1/sqrt(2*pi*ww())+sum(kap(A) for A in range(3))+delta())+sum(Ca(A) for A in range(2))-2*sum(VV(0,cs(3)+k,0,cs(3)+k) for k in range(cn(3))))
assert psd(ny(), lambda k, l: KK(k,l)+Mx(k,l))
```

The certificate's arrays, by value or by size: uA = [0, 0, 0, 0, 0, 0, 0, 0, 0, 0, 0, 1, 1, 1, 1, 1, 1, 1, 1, 1, 1, 1, 2, 2, 2, 2, 2]; uE: 27; uP = 111; upg: 111; ul: 111 × 3; uK: 50 × 111; uKl: 50; uKn: 50; uap: 50 × 2; uNP = 378; uPg: 378 × 2; uH = 3651; uhP: 3651; uht: 3651 × 3; uhid: 378 × 5 × 5 × 5; uQ = 6216; uqa: 6216; uqb: 6216; uqP: 6216; uQQ: 111 × 111; uma: 1275; umb: 1275; uMM: 50 × 50; uoa: 2550; uob: 2550; uOO: 100 × 100; uJ = 17; uc: 17; ut: 17; umesh: 2001; uWn = 18; uz: 18 × 3; uC: 18 × 2 × 50 × 50; uop: 18 × 100 × 2; uUl: 18 × 100; uUn: 18 × 100; utt: 18 × 3486 × 120; uX: 148; uY: 148; ust = [0, 3, 7, 11, 15, 19, 23, 27, 30, 33, 37, 42, 48, 54, 71, 75, 94, 123, 147]; sl: 43; pn: 43; pix: 43 × 11; pe: 43; dd: 43 × 11; hn = [1, 1, 1, 1, 1, 1, 3, 1, 2, 2, 1, 3, 3, 3, 2, 2, 2, 2, 3, 3, 6, 3, 4, 2, 3]; hcd: 3 × 25 × 6; hm: 25 × 6 × 3; al = [0, 1, 1, 1, 2, 2, 2, 2, 2, 3, 3, 3, 3, 3, 3, 3, 4, 4, 4, 4, 4, 4, 4, 4, 4]; PPi: 43 × 43; ppe: 946; ppl: 946; oJ = 34; oc: 34; ot: 34; nS = 43; nPP = 946; nM = 189; sh: 189; an: 189; nL = [387, 876, 1102, 1078, 876, 523, 277, 120, 36]; LK: 81; pos: 9 × 43 × 43; s1: 9 × 1102; s2: 9 × 1102; CGd: 3 × 81 × 25 × 25; nmax = 1102; g0: 2 × 189 × 189; lrI: 7 × 9 × 1102 × 2 × 2; lrS: 7 × 9 × 1102 × 2; lrD: 4 × 2857208; lrN = 2857208; rq: 3 × 3; rv = [[3.155, 4.125, 6.125], [3.155, 4.125, 6.125], [3.625, 5.125, 1.0]]; kap = [0.01206, 0.02, 0.036]; ww = 3.125; delta = 0.055999999999999994; ms = [0, 1, 33, 65, 1, 91, 107]; mn = [1, 32, 32, 26, 90, 16, 16]; mc: 123; ….

The calls to `show` printed:

```text
[-130.1236229059542426560990 +/- 2.31e-24]
[-130.0768583453306013117631 +/- 3.01e-23]
[-129.9826149442612825361258 +/- 2.54e-23]
[-129.9741285185563824578639 +/- 8.75e-25]
[-130.0852153737236328268949 +/- 4.25e-23]
[-130.0969457199069238819515 +/- 1.97e-23]
[-129.9823745389469167097662 +/- 4.91e-23]
[-129.9751436444245279498225 +/- 2.59e-23]
[-130.0839850841348181734524 +/- 4.36e-24]
[-130.0941218067673755616154 +/- 3.30e-23]
[-129.9805322006133181358884 +/- 8.57e-24]
[-129.9739444675623101290500 +/- 6.92e-24]
[-130.0802686500590736607515 +/- 2.84e-23]
[-130.0909650133838470565102 +/- 1.28e-23]
[-129.9813405863165001531996 +/- 2.11e-23]
[-129.9756764912782039713419 +/- 2.21e-23]
[-130.0748481907884572976216 +/- 1.82e-23]
[-130.0829289498729966846856 +/- 4.25e-23]
[-129.9788654583775680816030 +/- 4.35e-23]
[-129.9741531524198897846410 +/- 3.83e-23]
…
[-130.1448684416285637117579 +/- 4.20e-23]
[-130.1536413273839488794826 +/- 1.06e-23]
[-130.1359452658226095365148 +/- 1.04e-23]
[-130.1614083957050383074032 +/- 7.86e-24]
[-130.1683845971365403417023 +/- 2.89e-23]
[-130.1748859915062479566925 +/- 2.01e-23]
[-130.1843059738623400104214 +/- 2.97e-23]
[-130.1875275118115022388398 +/- 9.04e-24]
[-130.1801535506297100233209 +/- 4.72e-23]
[-130.1892168288333298104270 +/- 9.64e-24]
[-130.1887910565632192433051 +/- 6.69e-24]
[-130.1865736199953987276870 +/- 2.96e-23]
[-130.1784606767214581295352 +/- 4.46e-23]
[-130.1726559587920377386510 +/- 4.14e-23]
[-130.1829410160646933207188 +/- 3.87e-23]
[-130.1663082290087370700810 +/- 3.42e-23]
[-130.1591320420360064038674 +/- 4.33e-23]
[-130.1509251885771303364365 +/- 3.36e-23]
[-130.1425162820089300090821 +/- 4.23e-24]
[-131.7137613770806480214197 +/- 3.31e-23]
```

## Proof

Comments that start with `-->` or `/->` are Lean's own output: what is new in the first goal and its hypotheses before the next tactic, apart from very long entries. In them, … is a subterm that hasn't changed since that goal or hypothesis was last shown.

```lean
-- Left out here: 1402 repetitive declarations (Config, unit, unitOf, …, sum_radialEnergy_le).
section
open Finset QM
lemma zsk (a b : ℝ) [Decidable (a=0)] : (if a=0 then 0 else a*b) = a*b := by split_ifs with h <;> simp [h]
lemma zif {p : Prop} [Decidable p] {a : ℝ} (h : p → a=0) : (if p then 0 else a)=a := by split_ifs with c; exacts [(h c).symm,rfl]
lemma sc {n : ℕ} {f g : ℕ → ℝ} (h : ∀ i < n, f i = g i) : ∑ i ∈ range n, f i = ∑ i ∈ range n, g i := sum_congr rfl fun i hi => h i (mem_range.1 hi)
lemma sle {n : ℕ} {f g : ℕ → ℝ} (h : ∀ i < n, f i ≤ g i) : ∑ i ∈ range n, f i ≤ ∑ i ∈ range n, g i := sum_le_sum fun i hi => h i (mem_range.1 hi)
lemma s0 {n : ℕ} {f : ℕ → ℝ} (h : ∀ i < n, f i = 0) : ∑ i ∈ range n, f i = 0 := by simp [sc h]
lemma c4 {α β γ δ : Type} (a : Finset α) (b : Finset β) (c : Finset γ) (d : Finset δ) (f : α → β → γ → δ → ℝ) :
  ∑ i ∈ a, ∑ j ∈ b, ∑ k ∈ c, ∑ l ∈ d, f i j k l = ∑ k ∈ c, ∑ l ∈ d, ∑ i ∈ a, ∑ j ∈ b, f i j k l := …  -- left out, as it's much like another proof
def ax (z : ℝ) : Space := !₂[0,0,z]
@[simp] lemma ax0 (z) : ax z 0 = 0 := rfl
@[simp] lemma ax1 (z) : ax z 1 = 0 := rfl
@[simp] lemma ax2 (z) : ax z 2 = z := rfl
lemma nsq (x : Space) : ‖x‖ ^ 2 = x 0 ^ 2 + x 1 ^ 2 + x 2 ^ 2 := by simp [EuclideanSpace.norm_sq_eq, Fin.sum_univ_three]
lemma axd (a b) : ‖ax a - ax b‖ = |a-b| := by rw [← Real.sqrt_sq (norm_nonneg _),nsq]; simp [Real.sqrt_sq_eq_abs]
lemma trS {n : ℕ} {c : ℕ → ℝ} {f : ℕ → Space → ℝ} (h : ∀ i < n, Trial (f i)) : Trial fun x => ∑ i ∈ range n, c i * f i x := …  -- left out, as it's much like another proof
lemma intS {n : ℕ} {c : ℕ → ℝ} {f : ℕ → Space → ℝ} {g : Space → ℝ} (h : ∀ i < n, Trial (f i)) (hg : Weight g) : ∫ x, (∑ i ∈ range n, c i * f i x) * g x = ∑ i ∈ range n, c i * ∫ x, f i x * g x := by
  simp only [sum_mul,mul_assoc]; rw [integral_finsetSum]; /-> ⊢ ∑ i ∈ range n, ∫ (a : Space), c i * (f i a * g a) = ∑ i ∈ range n, c i * ∫ (x : Space), f i x * g x -/ simp only [integral_const_mul]
  --> ⊢ ∀ i ∈ range n, Integrable (fun x => c i * (f i x * g x)) volume
  intro i hi; have := h i (mem_range.1 hi); /-> i : ℕ;  hi : i ∈ range n;  this : Trial (f i) -/ fun_prop
lemma potE (a b : ℝ) (ha : 0 < a) (hb : 0 < b) (x : Config 16) : (molecule 16 8 [(1, !₂[0, 0, -a]), (7, !₂[0, 0, 0]), (8, !₂[0, 0, b])]).potential x =
  (7/a+8/(a+b)+56/b) - ∑ i, (1/‖x i-ax (-a)‖+7/‖x i-ax 0‖+8/‖x i-ax b‖) + ∑ i, ∑ j ∈ Iio i, 1/‖x i-x j‖ := by
  change (molecule 16 8 [(1,ax _),(7,ax _),(8,ax _)]).potential x = _
  --> ⊢ (molecule 16 8 [(1, ax (-a)), (7, ax 0), (8, ax b)]).potential x = …
  have : |-a-b|=a+b := by rw [abs_of_neg] <;> linarith
  simp [molecule,coulomb,nuclearRepulsion,axd,this,abs_of_pos,ha,hb,sum_add_distrib]; /-> ⊢ ∑ x_1, ∑ x_2 < x_1, ‖x x_1 - x x_2‖⁻¹ - (∑ x_1, ‖x x_1 - ax (-a)‖⁻¹ + (∑ x_1, 7 / ‖x x_1 - ax 0‖ + ∑ x_1, 8 / ‖x x_1 - ax b‖)) + (7 / a + 8 / (a + b) + 7 * 8 / b) = 7 / a + 8 / (a + b) + 56 / b - (∑ x_1, ‖x x_1 - ax (-a)‖⁻¹ + ∑ x_1, 7 / ‖x x_1 - ax 0‖ + ∑ x_1, 8 / ‖x x_1 - ax b‖) + ∑ x_1, ∑ x_2 < x_1, ‖x x_1 - x x_2‖⁻¹ -/ ring
end

-- Module Wick
section
open Finset
namespace Wick
variable {E : Type} [AddCommGroup E] [Module ℝ E] {O V : Type} [Fintype O] [Fintype V] [DecidableEq O] [DecidableEq V]
def L (C : V → Module.End ℝ E) (f : V → E) : E := ∑ b, C b (f b)
lemma L0 (C : V → Module.End ℝ E) : L C (fun _ => 0) = 0 := by simp [L]
lemma Ln (C : V → Module.End ℝ E) (f) : L C (fun b => - f b) = - L C f := by simp [L]
lemma Lc {C : V → Module.End ℝ E} {X : Module.End ℝ E} (h : ∀ a u, X (C a u) = - C a (X u)) (f) : X (L C f) = - L C (fun b => X (f b)) := by simp [L,h]
lemma La {A C : V → Module.End ℝ E} (h : ∀ a b u, A a (C b u) = (if a = b then u else 0) - C b (A a u)) (a f) : A a (L C f) = f a - L C (fun b => A a (f b)) := by simp [L,h]
theorem cid (ip : E →ₗ[ℝ] E →ₗ[ℝ] ℝ) (sy : ∀ u v, ip u v = ip v u) (A C : V → Module.End ℝ E) (B D : O → Module.End ℝ E) (Φ : E)
  (n1 : ip Φ Φ = 1) (A0 : ∀ a, A a Φ = 0) (B0 : ∀ a, B a Φ = 0)
  (aC : ∀ a u v, ip (C a u) v = ip u (A a v)) (aD : ∀ a u v, ip (D a u) v = ip u (B a v))
  (AC : ∀ a b u, A a (C b u) = (if a = b then u else 0) - C b (A a u))
  (BD : ∀ a b u, B a (D b u) = (if a = b then u else 0) - D b (B a u))
  (AB : ∀ a b u, A a (B b u) = - B b (A a u)) (AD : ∀ a b u, A a (D b u) = - D b (A a u))
  (BC : ∀ a b u, B a (C b u) = - C b (B a u)) (DC : ∀ a b u, D a (C b u) = - C b (D a u))
  (t : V → V → O → O → ℝ) (t1 : ∀ a b i j, t a b i j = - t b a i j) (t2 : ∀ a b i j, t a b i j = - t a b j i) (v : E)
  (hv : v = Φ + (1/2:ℝ) • L C fun a => L C fun b => (1/2:ℝ) • L D fun j => L D fun i => t a b i j • Φ) :
  (ip v v = 1 + (∑ a, ∑ b, ∑ j, ∑ i, t a b i j * t a b i j)/4) ∧
  (∀ a c, ip (A a v) (A c v) = (∑ b, ∑ j, ∑ i, t a b i j * t c b i j)/2) ∧
  (∀ j k, ip (B j v) (B k v) = (∑ a, ∑ b, ∑ i, t a b i j * t a b i k)/2) ∧
  (∀ a i, ip (A a v) (D i v) = 0) ∧
  (∀ a b c d, ip (A b (A a v)) (A d (A c v)) = (∑ j, ∑ i, t a b i j * t c d i j)/2) ∧
  (∀ a b c i, ip (A b (A a v)) (A c (D i v)) = 0) ∧
  (∀ a b i j, ip (A b (A a v)) (D j (D i v)) = t a b i j) ∧
  (∀ a i k l, ip (A a (D i v)) (D l (D k v)) = 0) ∧
  (∀ a i c k, ip (A a (D i v)) (A c (D k v)) = (if i = k then ip (A a v) (A c v) else 0) - ∑ b, ∑ j, t a b j k * t c b j i) ∧
  (∀ i j k l, ip (B i (B j v)) (B k (B l v)) = (∑ a, ∑ b, t a b i j * t a b k l)/2) := by
  have iC (f X) : ip (L C f) X = ∑ b, ip (f b) (A b X) := by simp [L,aC]
  have iC' (f X) : ip X (L C f) = ∑ b, ip (A b X) (f b) := by rw [sy,iC]; /-> ⊢ ∑ b, (ip (f b)) ((A b) X) = ∑ b, (ip ((A b) X)) (f b) -/ simp only [sy]
  have iD (f X) : ip (L D f) X = ∑ b, ip (f b) (B b X) := by simp [L,aD]
  have aD' (a u v) : ip v (D a u) = ip (B a v) u := by rw [sy,aD,sy]
  obtain ⟨x,hx⟩ : ∃ x : V → V → O → E, ∀ a b j, x a b j = L D fun i => t a b i j • Φ := ⟨_,fun _ _ _ => rfl⟩
  obtain ⟨w,hw⟩ : ∃ w : V → V → E, ∀ a b, w a b = (1/2:ℝ) • L D fun j => x a b j := ⟨_,fun _ _ => rfl⟩
  simp only [← hx, ← hw] at hv
  --> hv : v = Φ + (1 / 2) • L C fun a => L C fun b => w a b
  have Ax (c a b j) : A c (x a b j) = 0 := by simp [hx,Lc (AD c),A0,L0]
  have Aw (c a b) : A c (w a b) = 0 := by simp [hw,Lc (AD c),Ax,L0]
  have Bx (i a b j) : B i (x a b j) = t a b i j • Φ := by simp [hx,La BD,B0,L0]
  have Bw (j a b) : B j (w a b) = x a b j := by
    simp only [hw,map_smul,La BD,Bx,t2 a b j,neg_smul,Ln,← hx]; /-> ⊢ (1 / 2) • (x a b j - -x a b j) = x a b j -/ module
  have wa (a b) : w a b = - w b a := by simp only [hw,hx,t1 a b,neg_smul,Ln,smul_neg]
  have Av (a) : A a v = L C fun b => w a b := by
    simp only [hv,map_add,A0,map_smul,La AC,Aw,L0,sub_zero]; simp only [fun b => wa b a,Ln]; /-> ⊢ 0 + (1 / 2) • ((L C fun b => w a b) - -L C (w a)) = L C fun b => w a b -/ module
  have xx (a b j c d l) : ip (x a b j) (x c d l) = ∑ i, t a b i j * t c d i l := by
    rw [hx a,iD]; /-> ⊢ ∑ b_1, (ip (t a b b_1 j • Φ)) ((B b_1) (x c d l)) = ∑ i, t a b i j * t c d i l -/ simp [Bx,n1,mul_comm]
  have ww (a b c d) : ip (w a b) (w c d) = (∑ j, ∑ i, t a b i j * t c d i j)/2 := by
    rw [hw a]; simp [iD,Bw,xx]; /-> ⊢ 2⁻¹ * ∑ x, ∑ i, t a b i x * t c d i x = (∑ x, ∑ i, t a b i x * t c d i x) / 2 -/ ring
  have Pv : ip Φ v = 1 := by simp [hv,n1,iC',A0]
  have BL := fun i => Lc (BC i)
  --> BL : ∀ (i : O) (f : V → E), (B i) (L C f) = -L C fun b => (B i) (f b)
  have DL := fun i => Lc (DC i)
  --> DL : ∀ (i : O) (f : V → E), (D i) (L C f) = -L C fun b => (D i) (f b)
  have AL := La AC
  --> AL : ∀ (a : V) (f : V → E), (A a) (L C f) = f a - L C fun b => (A a) (f b)
  refine ⟨?_,?_,?_,?_,?_,?_,?_,?_,?_,?_⟩ <;> intros
  --> ⊢ (ip v) v = 1 + (∑ a, ∑ b, ∑ j, ∑ i, t a b i j * t a b i j) / 4
  · nth_rw 1 [hv]; simp [Pv,iC,Av,AL,Aw,L0,ww,← sum_div]; /-> ⊢ 2⁻¹ * ((∑ i, ∑ i_1, ∑ j, ∑ i_2, t i i_1 i_2 j * t i i_1 i_2 j) / 2) = … -/ ring
  --> a✝ c✝ : V  ⊢ (ip ((A a✝) v)) ((A c✝) v) = (∑ b, ∑ j, ∑ i, t a✝ b i j * t c✝ b i j) / 2
  · simp [iC,Av,AL,Aw,L0,ww,← sum_div]
  --> j✝ k✝ : O  ⊢ (ip ((B j✝) v)) ((B k✝) v) = (∑ a, ∑ b, ∑ i, t a b i j✝ * t a b i k✝) / 2
  · nth_rw 1 [hv]; simp [B0,BL,iC,AB,Av,AL,Ax,L0,Bw,xx]; /-> ⊢ 2⁻¹ * ∑ x, ∑ x_1, ∑ i, t x x_1 i j✝ * t x x_1 i k✝ = (∑ x, ∑ x_1, ∑ i, t x x_1 i j✝ * t x x_1 i k✝) / 2 -/ ring
  --> a✝ : V;  i✝ : O  ⊢ (ip ((A a✝) v)) ((D i✝) v) = 0
  · simp [Av,iC,AD,DL,iC',Aw]
  --> a✝ b✝ c✝ d✝ : V
  --> ⊢ (ip ((A b✝) ((A a✝) v))) ((A d✝) ((A c✝) v)) = (∑ j, ∑ i, t a✝ b✝ i j * t c✝ d✝ i j) / 2
  · simp [Av,AL,Aw,L0,ww]
  --> a✝ b✝ c✝ : V;  i✝ : O  ⊢ (ip ((A b✝) ((A a✝) v))) ((A c✝) ((D i✝) v)) = 0
  · simp [Av,AL,Aw,L0,AD,DL,iC']
  --> a✝ b✝ : V;  i✝ j✝ : O  ⊢ (ip ((A b✝) ((A a✝) v))) ((D j✝) ((D i✝) v)) = t a✝ b✝ i✝ j✝
  · simp [Av,AL,Aw,L0,aD',Bw,Bx,Pv]
  --> a✝ : V;  i✝ k✝ l✝ : O  ⊢ (ip ((A a✝) ((D i✝) v))) ((D l✝) ((D k✝) v)) = 0
  · simp [Av,AD,DL,iC,iC',Aw]
  --> a✝ : V;  i✝ : O;  c✝ : V;  k✝ : O
  --> ⊢ (ip ((A a✝) ((D i✝) v))) ((A c✝) ((D k✝) v)) = (if i✝ = k✝ then (ip ((A a✝) v)) ((A c✝) v) else 0) - ∑ b, ∑ j, t a✝ b j k✝ * t c✝ b j i✝
  · simp only [AD,map_neg,LinearMap.neg_apply,neg_neg]
    --> ⊢ (ip ((D i✝) ((A a✝) v))) ((D k✝) ((A c✝) v)) = …
    rw [aD,BD,map_sub,aD']; congr 1
    --> ⊢ (ip ((A a✝) v)) (if i✝ = k✝ then (A c✝) v else 0) = if i✝ = k✝ then (ip ((A a✝) v)) ((A c✝) v) else 0
    · split_ifs <;> simp
    --> ⊢ (ip ((B k✝) ((A a✝) v))) ((B i✝) ((A c✝) v)) = ∑ b, ∑ j, t a✝ b j k✝ * t c✝ b j i✝
    · simp [Av,BL,iC,Bw,AL,Ax,L0,xx]
  --> i✝ j✝ k✝ l✝ : O
  --> ⊢ (ip ((B i✝) ((B j✝) v))) ((B k✝) ((B l✝) v)) = (∑ a, ∑ b, t a b i✝ j✝ * t a b k✝ l✝) / 2
  · nth_rw 1 [hv]; simp [B0,BL,iC,AB,Av,AL,Ax,L0,Bw,Bx,A0,n1,mul_comm]; /-> ⊢ 2⁻¹ * ∑ x, ∑ x_1, t x x_1 i✝ j✝ * t x x_1 k✝ l✝ = (∑ a, ∑ b, t a b i✝ j✝ * t a b k✝ l✝) / 2 -/ ring

lemma c4 {α β γ δ : Type} (a : Finset α) (b : Finset β) (c : Finset γ) (d : Finset δ) (f : α → β → γ → δ → ℝ) :
  ∑ i ∈ a, ∑ j ∈ b, ∑ k ∈ c, ∑ l ∈ d, f i j k l = ∑ k ∈ c, ∑ l ∈ d, ∑ i ∈ a, ∑ j ∈ b, f i j k l := …  -- left out, as it's much like another proof
lemma split2 (o v : ℕ) (f : ℕ → ℕ → ℝ) (h : ∀ p q, f p q = f q p) : ∑ p ∈ range (o+v), ∑ q ∈ range (o+v), f p q =
  ∑ i : Fin o, ∑ j : Fin o, f i j + 2 * ∑ i : Fin o, ∑ a : Fin v, f i (o+a) + ∑ a : Fin v, ∑ b : Fin v, f (o+a) (o+b) := by
  simp only [sum_range_add,sum_add_distrib]; simp only [sum_range]
  --> ⊢ ∑ i, ∑ i_1, f ↑i ↑i_1 + ∑ i, ∑ i_1, f (o + ↑i) ↑i_1 + (∑ i, ∑ i_1, f (↑i) (o + ↑i_1) + ∑ i, ∑ i_1, f (o + ↑i) (o + ↑i_1)) = ∑ i, ∑ i_1, f ↑i ↑i_1 + 2 * ∑ i, ∑ i_1, f (↑i) (o + ↑i_1) + ∑ i, ∑ i_1, f (o + ↑i) (o + ↑i_1)
  rw [sum_comm (f := fun (a : Fin v) (i : Fin o) => f (o+a) i)]
  --> ⊢ ∑ i, ∑ i_1, f ↑i ↑i_1 + ∑ y, ∑ x, f (o + ↑x) ↑y + … = …
  simp only [fun (a : Fin v) (i : Fin o) => h (o+a) i]; /-> ⊢ ∑ i, ∑ i_1, f ↑i ↑i_1 + ∑ x, ∑ x_1, f (↑x) (o + ↑x_1) + (∑ x, ∑ x_1, f (↑x) (o + ↑x_1) + ∑ i, ∑ i_1, f (o + ↑i) (o + ↑i_1)) = ∑ i, ∑ i_1, f ↑i ↑i_1 + 2 * ∑ x, ∑ x_1, f (↑x) (o + ↑x_1) + ∑ i, ∑ i_1, f (o + ↑i) (o + ↑i_1) -/ ring
lemma half (n : ℕ) (f : ℕ → ℕ → ℝ) (h : ∀ p<n, ∀ q<n, f p q = f q p) (h0 : ∀ p<n, f p p = 0) :
  ∑ p ∈ range n, ∑ q ∈ range n, f p q = 2 * ∑ p ∈ range n, ∑ q ∈ range p, f p q := by
  induction n with
  --> h : ∀ p < 0, ∀ q < 0, f p q = f q p;  h0 : ∀ p < 0, f p p = 0
  --> ⊢ ∑ p ∈ range 0, ∑ q ∈ range 0, f p q = 2 * ∑ p ∈ range 0, ∑ q ∈ range p, f p q
  | zero => simp
  | succ n ih =>
    --> ih : (∀ p < n, ∀ q < n, f p q = f q p) → (∀ p < n, f p p = 0) → ∑ p ∈ range n, ∑ q ∈ range n, f p q = 2 * ∑ p ∈ range n, ∑ q ∈ range p, f p q
    --> h : ∀ p < n + 1, ∀ q < n + 1, f p q = f q p;  h0 : ∀ p < n + 1, f p p = 0
    --> ⊢ ∑ p ∈ range (n + 1), ∑ q ∈ range (n + 1), f p q = 2 * ∑ p ∈ range (n + 1), ∑ q ∈ range p, f p q
    simp only [sum_range_succ,sum_add_distrib]
    --> ⊢ ∑ x ∈ range n, ∑ q ∈ range n, f x q + ∑ q ∈ range n, f n q + (∑ x ∈ range n, f x n + f n n) = 2 * (∑ p ∈ range n, ∑ q ∈ range p, f p q + ∑ q ∈ range n, f n q)
    rw [ih (by grind) (by grind),h0 n (by omega),sum_congr rfl fun p (hp : p ∈ range n) => h p (by grind) n (by omega)]; /-> ⊢ 2 * ∑ p ∈ range n, ∑ q ∈ range p, f p q + ∑ q ∈ range n, f n q + ((range n).sum (f n) + 0) = … -/ ring

open QM.CI in
theorem state (m : ℕ) (t : ℕ → ℕ → ℕ → ℕ → ℝ)
  (t1 : ∀ a b i j, t a b i j = - t b a i j) (t2 : ∀ a b i j, t a b i j = - t a b j i)
  (ts : ∀ a b i j, t a b i j = 0 ∨ a%2+b%2=i%2+j%2) (n : ℝ) (P H : ℕ → ℕ → ℝ)
  (hn : n = 1 + (∑ a ∈ range m, ∑ b ∈ range m, ∑ j ∈ range 16, ∑ i ∈ range 16, t a b i j * t a b i j)/4)
  (hP : ∀ a c, P a c = (∑ b ∈ range m, ∑ j ∈ range 16, ∑ i ∈ range 16, t a b i j * t c b i j)/2)
  (hH : ∀ j k, H j k = (∑ a ∈ range m, ∑ b ∈ range m, ∑ i ∈ range 16, t a b i j * t a b i k)/2) :
  ∃ v ∈ sector (16+m) (· % 2) 8 8, dot (16+m) v v = n ∧
   (∀ p<16+m, ∀ q<16+m, dot (16+m) (ann p v) (ann q v) = if p<16 then (if q<16 then (if p=q then n else 0) - H q p else 0) else if q<16 then 0 else P (p-16) (q-16)) ∧
   ∀ W : ℕ → ℕ → ℕ → ℕ → ℝ, (∀ p q r s, W p q r s = W r s p q) → (∀ p q r s, W p q r s = - W p q s r) →
   ∑ p ∈ range (16+m), ∑ q ∈ range (16+m), ∑ r ∈ range (16+m), ∑ s ∈ range (16+m), W p q r s * dot (16+m) (ann q (ann p v)) (ann s (ann r v)) =
    ∑ i ∈ range 16, ∑ j ∈ range 16, ∑ k ∈ range 16, ∑ l ∈ range 16, W i j k l * (
      (if j=l then (if i=k then n else 0) - H k i else 0) - (if j=k then (if l=i then n else 0) - H l i else 0) + (if l=i then H k j else 0) - (if i=k then H l j else 0) + (∑ a ∈ range m, ∑ b ∈ range m, t a b k l * t a b i j)/2)
    + 4 * ∑ i ∈ range 16, ∑ a ∈ range m, ∑ c ∈ range m, W i (16+a) i (16+c) * P a c
    - 4 * ∑ a ∈ range m, ∑ k ∈ range 16, ∑ b ∈ range m, ∑ j ∈ range 16, t a b j k * ∑ i ∈ range 16, ∑ c ∈ range m, t c b j i * W i (16+a) k (16+c)
    + ∑ a ∈ range m, ∑ b ∈ range m, ∑ j ∈ range 16, ∑ i ∈ range 16, t a b i j * (2 * W (16+a) (16+b) i j + (∑ c ∈ range m, ∑ d ∈ range m, t c d i j * W (16+a) (16+b) (16+c) (16+d))/2) := by
  have ac (a : ℕ) (i : Fin 16) (u) : ann (16+a) (cre i u) = - cre i (ann (16+a) u) := by rw [ann_cre,if_neg (by omega),zero_sub]
  have ca (i : Fin 16) (a : ℕ) (u) : ann i (cre (16+a) u) = - cre (16+a) (ann i u) := by rw [ann_cre,if_neg (by omega),zero_sub]
  have aD (i : Fin 16) (u v) : dot (16+m) (ann i u) v = dot (16+m) u (cre i v) := by rw [dot_comm,← dot_cre (by omega),dot_comm]
  have BD (i j : ℕ) (u) : cre i (ann j u) = (if i=j then u else 0) - ann j (cre i u) := by rw [ann_cre]; /-> ⊢ (cre i) ((ann j) u) = (if i = j then u else 0) - ((if j = i then u else 0) - (cre i) ((ann j) u)) -/ simp [eq_comm]
  have key := fun v => cid (dot (16+m)) dot_comm (fun a : Fin m => ann (16+a)) (fun a => cre (16+a)) (fun i : Fin 16 => cre i) (fun i => ann i) (basis (range 16))
    (by rw [dot_basis (by simp)]; simp [basis]) (by simp [ann_basis]) (by simp [cre_basis]) (fun a => dot_cre (by omega)) aD
    (by simp [ann_cre,Fin.ext_iff]) (by intro a b u; rw [BD]; simp [Fin.ext_iff]) (fun _ => ac _) (fun _ _ => ann_ann _ _) (fun _ _ => cre_cre _ _) (fun _ _ => ca _ _)
    (fun a b i j => t a b i j) (fun _ _ _ _ => t1 ..) (fun _ _ _ _ => t2 ..) v
  obtain ⟨v,hs,h0,h1,h2,h3,h4,h5,h6,h7,h8,h9⟩ := (fun {P Q : Vec → Prop} {x} (h : ∀ v, v=x → Q v) (p : P x) => (⟨x,p,h _ rfl⟩ : ∃ v, P v ∧ Q v)) (P := (· ∈ sector (16+m) (· % 2) 8 8)) key (by
    --> ⊢ (basis (range 16) + (1 / 2) • L (fun a => cre (16 + ↑a)) fun a => L (fun a => cre (16 + ↑a)) fun b => (1 / 2) • L (fun i => ann ↑i) fun j => L (fun i => ann ↑i) fun i => t ↑a ↑b ↑i ↑j • basis (range 16)) ∈ …
    have b0 : basis (range 16) ∈ sector (16+m) (· % 2) 8 8 := basis_mem ⟨by simp,by decide⟩
    simp only [L,map_sum,map_smul]
    --> ⊢ basis (range 16) + (1 / 2) • ∑ x, ∑ x_1, (1 / 2) • ∑ x_2, ∑ x_3, t ↑x ↑x_1 ↑x_3 ↑x_2 • (cre (16 + ↑x)) ((cre (16 + ↑x_1)) ((ann ↑x_2) ((ann ↑x_3) (basis (range 16))))) ∈ …
    refine add_mem b0 (Submodule.smul_mem _ _ (sum_mem fun a _ => sum_mem fun b _ => Submodule.smul_mem _ _ (sum_mem fun j _ => sum_mem fun i _ => ?_)))
    --> a : Fin m;  x✝³ : a ∈ univ;  b : Fin m;  x✝² : b ∈ univ;  j : Fin 16;  x✝¹ : j ∈ univ;  i : Fin 16
    --> x✝ : i ∈ univ
    --> ⊢ t ↑a ↑b ↑i ↑j • (cre (16 + ↑a)) ((cre (16 + ↑b)) ((ann ↑j) ((ann ↑i) (basis (range 16))))) ∈ …
    rcases ts a b i j with h|h
    --> h : t ↑a ↑b ↑i ↑j = 0
    · simp [h]
    --> h : ↑a % 2 + ↑b % 2 = ↑i % 2 + ↑j % 2
    apply Submodule.smul_mem
    --> ⊢ (cre (16 + ↑a)) ((cre (16 + ↑b)) ((ann ↑j) ((ann ↑i) (basis (range 16))))) ∈ sector (16 + m) (fun x => x % 2) 8 8
    have e (i j : Fin 16) (h : a.1%2=j.1%2) (h' : b.1%2=i.1%2) : cre (16+a) (cre (16+b) (ann j (ann i (basis (range 16))))) ∈ sector (16+m) (· % 2) 8 8 := by
      have := excite_mem (p := 16+a) (q := j) (excite_mem (p := 16+b) (q := i) b0 (by omega) (by omega)) (by omega) (by omega)
      --> this : (cre (16 + ↑a)) ((ann ↑j) ((cre (16 + ↑b)) ((ann ↑i) (basis (range 16))))) ∈ sector (16 + m) (fun x => x % 2) 8 8
      simpa [ca] using this
    by_cases c : a.1%2=j.1%2
    --> c : ↑a % 2 = ↑j % 2
    · exact e i j c (by omega)
    --> c : ¬↑a % 2 = ↑j % 2
    · rw [ann_ann]; /-> ⊢ (cre (16 + ↑a)) ((cre (16 + ↑b)) (-(ann ↑i) ((ann ↑j) (basis (range 16))))) ∈ … -/ simpa using e j i (by omega) (by omega))
  --> v : Vec;  hs : v ∈ sector (16 + m) (fun x => x % 2) 8 8
  --> h0 : ((dot (16 + m)) v) v = 1 + (∑ a, ∑ b, ∑ j, ∑ i, t ↑a ↑b ↑i ↑j * t ↑a ↑b ↑i ↑j) / 4
  --> h1 : ∀ (a c : Fin m), ((dot (16 + m)) ((ann (16 + ↑a)) v)) ((ann (16 + ↑c)) v) = (∑ b, ∑ j, ∑ i, t ↑a ↑b ↑i ↑j * t ↑c ↑b ↑i ↑j) / 2
  --> h2 : ∀ (j k : Fin 16), ((dot (16 + m)) ((cre ↑j) v)) ((cre ↑k) v) = (∑ a, ∑ b, ∑ i, t ↑a ↑b ↑i ↑j * t ↑a ↑b ↑i ↑k) / 2
  --> h3 : ∀ (a : Fin m) (i : Fin 16), ((dot (16 + m)) ((ann (16 + ↑a)) v)) ((ann ↑i) v) = 0
  --> h4 : ∀ (a b c d : Fin m), ((dot (16 + m)) ((ann (16 + ↑b)) ((ann (16 + ↑a)) v))) ((ann (16 + ↑d)) ((ann (16 + ↑c)) v)) = (∑ j, ∑ i, t ↑a ↑b ↑i ↑j * t ↑c ↑d ↑i ↑j) / 2
  --> h5 : ∀ (a b c : Fin m) (i : Fin 16), ((dot (16 + m)) ((ann (16 + ↑b)) ((ann (16 + ↑a)) v))) ((ann (16 + ↑c)) ((ann ↑i) v)) = 0
  --> h6 : ∀ (a b : Fin m) (i j : Fin 16), ((dot (16 + m)) ((ann (16 + ↑b)) ((ann (16 + ↑a)) v))) ((ann ↑j) ((ann ↑i) v)) = t ↑a ↑b ↑i ↑j
  --> h7 : ∀ (a : Fin m) (i k l : Fin 16), ((dot (16 + m)) ((ann (16 + ↑a)) ((ann ↑i) v))) ((ann ↑l) ((ann ↑k) v)) = 0
  --> h8 : ∀ (a : Fin m) (i : Fin 16) (c : Fin m) (k : Fin 16), ((dot (16 + m)) ((ann (16 + ↑a)) ((ann ↑i) v))) ((ann (16 + ↑c)) ((ann ↑k) v)) = (if i = k then ((dot (16 + m)) ((ann (16 + ↑a)) v)) ((ann (16 + ↑c)) v) else 0) - ∑ b, ∑ j, t ↑a ↑b ↑j ↑k * t ↑c ↑b ↑j ↑i
  --> h9 : ∀ (i j k l : Fin 16), ((dot (16 + m)) ((cre ↑i) ((cre ↑j) v))) ((cre ↑k) ((cre ↑l) v)) = (∑ a, ∑ b, t ↑a ↑b ↑i ↑j * t ↑a ↑b ↑k ↑l) / 2
  clear key
  simp only [sum_range] at hn hP hH
  --> hn : n = 1 + (∑ i, ∑ i_1, ∑ i_2, ∑ i_3, t ↑i ↑i_1 ↑i_3 ↑i_2 * t ↑i ↑i_1 ↑i_3 ↑i_2) / 4
  --> hP : ∀ (a c : ℕ), P a c = (∑ i, ∑ i_1, ∑ i_2, t a ↑i ↑i_2 ↑i_1 * t c ↑i ↑i_2 ↑i_1) / 2
  --> hH : ∀ (j k : ℕ), H j k = (∑ i, ∑ i_1, ∑ i_2, t (↑i) (↑i_1) (↑i_2) j * t (↑i) (↑i_1) (↑i_2) k) / 2
  simp only [← hn,← hP,← hH] at h0 h1 h2
  --> h0 : ((dot (16 + m)) v) v = n
  --> h1 : ∀ (a c : Fin m), ((dot (16 + m)) ((ann (16 + ↑a)) v)) ((ann (16 + ↑c)) v) = P ↑a ↑c
  --> h2 : ∀ (j k : Fin 16), ((dot (16 + m)) ((cre ↑j) v)) ((cre ↑k) v) = H ↑j ↑k
  have hh (i j : Fin 16) (u w) : dot (16+m) (ann i u) (ann j w) = (if i.1=j then dot (16+m) u w else 0) - dot (16+m) (cre j u) (cre i w) := by
    rw [aD,BD,map_sub,dot_cre (by omega)]; /-> ⊢ ((dot (16 + m)) u) (if ↑i = ↑j then w else 0) - ((dot (16 + m)) u) ((ann ↑j) ((cre ↑i) w)) = … - ((dot (16 + m)) u) ((ann ↑j) ((cre ↑i) w)) -/ split_ifs <;> simp
  refine ⟨v,hs,h0,fun p hp q hq => ?_,fun W w1 w2 => ?_⟩
  --> p : ℕ;  hp : p < 16 + m;  q : ℕ;  hq : q < 16 + m
  --> ⊢ ((dot (16 + m)) ((ann p) v)) ((ann q) v) = if p < 16 then if q < 16 then (if p = q then n else 0) - H q p else 0 else if q < 16 then 0 else P (p - 16) (q - 16)
  · have e (p) (h : p<16+m) : (∃ i : Fin 16, p=i) ∨ ∃ a : Fin m, p=16+a := by
      by_cases c : p<16
      --> c : p < 16
      exacts [.inl ⟨⟨p,c⟩,rfl⟩,.inr ⟨⟨p-16,by omega⟩,by simp; /-> c : ¬p < 16  ⊢ p = 16 + (p - 16) -/ omega⟩]
    rcases e p hp with ⟨i,rfl⟩|⟨a,rfl⟩ <;> rcases e q hq with ⟨j,rfl⟩|⟨b,rfl⟩
    --> i : Fin 16;  hp : ↑i < 16 + m;  j : Fin 16;  hq : ↑j < 16 + m
    --> ⊢ ((dot (16 + m)) ((ann ↑i) v)) ((ann ↑j) v) = if ↑i < 16 then if ↑j < 16 then (if ↑i = ↑j then n else 0) - H ↑j ↑i else 0 else if ↑j < 16 then 0 else P (↑i - 16) (↑j - 16)
    · simp [hh,h0,h2]
    --> i : Fin 16;  hp : ↑i < 16 + m;  b : Fin m;  hq : 16 + ↑b < 16 + m
    --> ⊢ ((dot (16 + m)) ((ann ↑i) v)) ((ann (16 + ↑b)) v) = if ↑i < 16 then if 16 + ↑b < 16 then (if ↑i = 16 + ↑b then n else 0) - H (16 + ↑b) ↑i else 0 else if 16 + ↑b < 16 then 0 else P (↑i - 16) (16 + ↑b - 16)
    · rw [dot_comm]; /-> ⊢ ((dot (16 + m)) ((ann (16 + ↑b)) v)) ((ann ↑i) v) = … -/ simp [h3]
    --> a : Fin m;  hp : 16 + ↑a < 16 + m;  j : Fin 16;  hq : ↑j < 16 + m
    --> ⊢ ((dot (16 + m)) ((ann (16 + ↑a)) v)) ((ann ↑j) v) = if 16 + ↑a < 16 then if ↑j < 16 then (if 16 + ↑a = ↑j then n else 0) - H (↑j) (16 + ↑a) else 0 else if ↑j < 16 then 0 else P (16 + ↑a - 16) (↑j - 16)
    · simp [h3]
    --> a : Fin m;  hp : 16 + ↑a < 16 + m;  b : Fin m;  hq : 16 + ↑b < 16 + m
    --> ⊢ ((dot (16 + m)) ((ann (16 + ↑a)) v)) ((ann (16 + ↑b)) v) = if 16 + ↑a < 16 then if 16 + ↑b < 16 then (if 16 + ↑a = 16 + ↑b then n else 0) - H (16 + ↑b) (16 + ↑a) else 0 else if 16 + ↑b < 16 then 0 else P (16 + ↑a - 16) (16 + ↑b - 16)
    · simp [h1]
  --> W : ℕ → ℕ → ℕ → ℕ → ℝ;  w1 : ∀ (p q r s : ℕ), W p q r s = W r s p q
  --> w2 : ∀ (p q r s : ℕ), W p q r s = -W p q s r
  have Q (i j k l : Fin 16) : dot (16+m) (ann j (ann i v)) (ann l (ann k v)) = (if j.1=l then (if i.1=k then n else 0) - H k i else 0) - (if j.1=k then (if l.1=i then n else 0) - H l i else 0) + (if l.1=i then H k j else 0) - (if i.1=k then H l j else 0) + (∑ a : Fin m, ∑ b : Fin m, t a b k l * t a b i j)/2 := by
    have x (i j : Fin 16) : dot (16+m) (ann i (cre j v)) v = H j i := by rw [aD,h2]
    have y (i j : Fin 16) : dot (16+m) v (ann i (cre j v)) = H i j := by rw [← dot_cre (by omega),h2]
    rw [hh,hh,BD,BD]; simp only [map_sub,LinearMap.sub_apply,hh,h9,h2,h0]
    split_ifs <;> simp only [map_zero,LinearMap.zero_apply,x,y,h0] <;> ring
  rw [split2 _ _ _ (fun p q => sum_congr rfl fun r _ => sum_congr rfl fun s _ => by rw [w1,w2,w1,ann_ann q]; /-> p q r : ℕ;  x✝¹ : r ∈ range (16 + m);  s : ℕ;  x✝ : s ∈ range (16 + m)  ⊢ -W q p r s * ((dot (16 + m)) (-(ann p) ((ann q) v))) ((ann s) ((ann r) v)) = W q p r s * ((dot (16 + m)) ((ann p) ((ann q) v))) ((ann s) ((ann r) v)) -/ simp)]
  have := fun p q => split2 16 m (fun r s => W p q r s * dot (16+m) (ann q (ann p v)) (ann s (ann r v))) (fun r s => by rw [w2,ann_ann s]; /-> p q r s : ℕ  ⊢ -W p q s r * … (-(ann r) ((ann s) v)) = W p q s r * ((dot (16 + m)) ((ann q) ((ann p) v))) ((ann r) ((ann s) v)) -/ simp)
  simp only [this,Q,h4,h5,h6,h7,h8,h1,fun a b c d => (dot_comm _ _).trans (h5 a b c d),fun a b c d => (dot_comm _ _).trans (h6 a b c d),fun a b c d => (dot_comm _ _).trans (h7 a b c d),mul_zero,sum_const_zero,add_zero,zero_add,sum_add_distrib]
  simp only [sum_range]
  have fin {a b c d e x y z : ℝ} (h : b+d+e=z) (h' : 2*c=4*x-4*y) : a+b+2*c+(d+e)=a+4*x-4*y+z := by linarith
  apply fin
  · rw [c4,← sum_add_distrib,← sum_add_distrib]; refine sum_congr rfl fun a _ => ?_
    --> a : Fin m;  x✝ : a ∈ univ  ⊢ (long)
    rw [← sum_add_distrib,← sum_add_distrib]; refine sum_congr rfl fun b _ => ?_
    --> b : Fin m;  x✝ : b ∈ univ
    --> ⊢ ∑ i, ∑ j, W (↑i) (↑j) (16 + ↑a) (16 + ↑b) * t ↑a ↑b ↑i ↑j + ∑ x, ∑ x_1, W (16 + ↑a) (16 + ↑b) ↑x ↑x_1 * t ↑a ↑b ↑x ↑x_1 + ∑ x, ∑ x_1, W (16 + ↑a) (16 + ↑b) (16 + ↑x) (16 + ↑x_1) * ((∑ j, ∑ i, t ↑a ↑b ↑i ↑j * t ↑x ↑x_1 ↑i ↑j) / 2) = ∑ i, ∑ i_1, t ↑a ↑b ↑i_1 ↑i * (2 * W (16 + ↑a) (16 + ↑b) ↑i_1 ↑i + (∑ i_2, ∑ i_3, t ↑i_2 ↑i_3 ↑i_1 ↑i * W (16 + ↑a) (16 + ↑b) (16 + ↑i_2) (16 + ↑i_3)) / 2)
    simp only [mul_add,sum_add_distrib]; congr 1
    --> ⊢ … = ∑ x, ∑ x_1, t ↑a ↑b ↑x_1 ↑x * (2 * W (16 + ↑a) (16 + ↑b) ↑x_1 ↑x)
    · simp only [← sum_add_distrib]; rw [sum_comm]; congr! 2; rw [w1]; /-> x✝¹ : Fin 16;  a✝¹ : x✝¹ ∈ univ;  x✝ : Fin 16;  a✝ : x✝ ∈ univ  ⊢ W (16 + ↑a) (16 + ↑b) ↑x✝ ↑x✝¹ * t ↑a ↑b ↑x✝ ↑x✝¹ + W (16 + ↑a) (16 + ↑b) ↑x✝ ↑x✝¹ * t ↑a ↑b ↑x✝ ↑x✝¹ = t ↑a ↑b ↑x✝ ↑x✝¹ * (2 * W (16 + ↑a) (16 + ↑b) ↑x✝ ↑x✝¹) -/ ring
    --> ⊢ … = ∑ x, ∑ x_1, t ↑a ↑b ↑x_1 ↑x * ((∑ i, ∑ i_1, t ↑i ↑i_1 ↑x_1 ↑x * W (16 + ↑a) (16 + ↑b) (16 + ↑i) (16 + ↑i_1)) / 2)
    · simp only [sum_div,mul_sum]; rw [c4]; congr! 4; /-> x✝³ : Fin 16;  a✝³ : x✝³ ∈ univ;  x✝² : Fin 16;  a✝² : x✝² ∈ univ;  a✝¹ : x✝¹ ∈ univ;  a✝ : x✝ ∈ univ  ⊢ W (16 + ↑a) (16 + ↑b) (16 + ↑x✝¹) (16 + ↑x✝) * (t ↑a ↑b ↑x✝² ↑x✝³ * t ↑x✝¹ ↑x✝ ↑x✝² ↑x✝³ / 2) = t ↑a ↑b ↑x✝² ↑x✝³ * (t ↑x✝¹ ↑x✝ ↑x✝² ↑x✝³ * W (16 + ↑a) (16 + ↑b) (16 + ↑x✝¹) (16 + ↑x✝) / 2) -/ ring
  --> ⊢ 2 * ∑ x, ∑ x_1, 2 * ∑ x_2, ∑ x_3, W (↑x) (16 + ↑x_1) (↑x_2) (16 + ↑x_3) * ((if x = x_2 then P ↑x_1 ↑x_3 else 0) - ∑ b, ∑ j, t ↑x_1 ↑b ↑j ↑x_2 * t ↑x_3 ↑b ↑j ↑x) = 4 * ∑ i, ∑ i_1, ∑ i_2, W (↑i) (16 + ↑i_1) (↑i) (16 + ↑i_2) * P ↑i_1 ↑i_2 - 4 * ∑ i, ∑ i_1, ∑ i_2, ∑ i_3, t ↑i ↑i_2 ↑i_3 ↑i_1 * ∑ i_4, ∑ i_5, t ↑i_5 ↑i_2 ↑i_3 ↑i_4 * W (↑i_4) (16 + ↑i) (↑i_1) (16 + ↑i_5)
  · simp only [← mul_sum]; rw [← mul_assoc,← mul_sub]; congr 1; /-> ⊢ 2 * 2 = 4 -/ · norm_num
    --> ⊢ ∑ i, ∑ i_1, ∑ x, ∑ x_1, W (↑i) (16 + ↑i_1) (↑x) (16 + ↑x_1) * ((if i = x then P ↑i_1 ↑x_1 else 0) - ∑ b, ∑ j, t ↑i_1 ↑b ↑j ↑x * t ↑x_1 ↑b ↑j ↑i) = … - …
    simp only [mul_sub,sum_sub_distrib]; congr 1; /-> ⊢ (∑ x, ∑ x_1, ∑ x_2, ∑ x_3, W (↑x) (16 + ↑x_1) (↑x_2) (16 + ↑x_3) * if x = x_2 then P ↑x_1 ↑x_3 else 0) = … -/ · simp
    --> ⊢ ∑ x, ∑ x_1, ∑ x_2, ∑ x_3, W (↑x) (16 + ↑x_1) (↑x_2) (16 + ↑x_3) * ∑ b, ∑ j, t ↑x_1 ↑b ↑j ↑x_2 * t ↑x_3 ↑b ↑j ↑x = …
    rw [sum_comm]; refine sum_congr rfl fun a _ => ?_
    --> a : Fin m;  x✝ : a ∈ univ
    --> ⊢ ∑ x, ∑ x_1, ∑ x_2, W (↑x) (16 + ↑a) (↑x_1) (16 + ↑x_2) * ∑ b, ∑ j, t ↑a ↑b ↑j ↑x_1 * t ↑x_2 ↑b ↑j ↑x = ∑ i, ∑ i_1, ∑ i_2, t ↑a ↑i_1 ↑i_2 ↑i * ∑ i_3, ∑ i_4, t ↑i_4 ↑i_1 ↑i_2 ↑i_3 * W (↑i_3) (16 + ↑a) (↑i) (16 + ↑i_4)
    rw [sum_comm]; refine sum_congr rfl fun k _ => ?_
    --> k : Fin 16;  x✝ : k ∈ univ
    --> ⊢ ∑ x, ∑ x_1, W (↑x) (16 + ↑a) (↑k) (16 + ↑x_1) * ∑ b, ∑ j, t ↑a ↑b ↑j ↑k * t ↑x_1 ↑b ↑j ↑x = ∑ i, ∑ i_1, t ↑a ↑i ↑i_1 ↑k * ∑ i_2, ∑ i_3, t ↑i_3 ↑i ↑i_1 ↑i_2 * W (↑i_2) (16 + ↑a) (↑k) (16 + ↑i_3)
    simp only [mul_sum]; rw [c4]; congr! 4; /-> a✝³ : x✝³ ∈ univ;  a✝² : x✝² ∈ univ;  a✝¹ : x✝¹ ∈ univ;  a✝ : x✝ ∈ univ  ⊢ W (↑x✝¹) (16 + ↑a) (↑k) (16 + ↑x✝) * (t ↑a ↑x✝³ ↑x✝² ↑k * t ↑x✝ ↑x✝³ ↑x✝² ↑x✝¹) = t ↑a ↑x✝³ ↑x✝² ↑k * (t ↑x✝ ↑x✝³ ↑x✝² ↑x✝¹ * W (↑x✝¹) (16 + ↑a) (↑k) (16 + ↑x✝)) -/ ring
end Wick
end

-- Module UpA
section
open Finset QM Real Numerics
noncomputable section
namespace U
def J (f g : Space → ℝ) : ℝ := ∫ x, ∫ y, f x * g y / ‖x-y‖
lemma Jc {f g} (hf : Trial f) (hg : Trial g) : J f g = J g f :=
  (posKernel_coulomb (u := fun b : Bool => if b then f else g) (by simp [hf.rapid,hg.rapid])).symm true false
lemma JS {n : ℕ} {c : ℕ → ℝ} {f : ℕ → Space → ℝ} {g} (h : ∀ i < n, Trial (f i)) (hg : Trial g) : J (fun x => ∑ i ∈ range n, c i * f i x) g = ∑ i ∈ range n, c i * J (f i) g := by
  simpa [J] using repulsion_sum_sum (range n) (range 1) c (fun _ => 1) (fun i hi => (h i (mem_range.1 hi)).rapid) (fun _ _ => hg.rapid)
def rf (k : ℕ) : Space ≃ₗᵢ[ℝ] Space := LinearIsometryEquiv.piLpCongrRight 2 fun j => if j.1=k then .neg ℝ else .refl ℝ ℝ
lemma rfa (k x j) : rf k x j = if j.1=k then -x j else x j := by simp [rf]; split_ifs <;> rfl
def Par (f : Space → ℝ) (c : ℕ → ℕ) : Prop := Trial f ∧ ∀ k < 2, ∀ x, f (rf k x) = (-1)^c k * f x
lemma Par.mul {f g c d} (h : Par f c) (h' : Par g d) : Par (f*g) fun k => c k+d k :=
  ⟨by have := h.1; have := h'.1; show Trial fun x => f x*g x; fun_prop,fun k hk x => by simp only [Pi.mul_apply,h.2 k hk,h'.2 k hk]; /-> ⊢ (-1) ^ c k * f x * ((-1) ^ d k * g x) = (-1) ^ (c k + d k) * (f x * g x) -/ ring⟩
lemma Par.comb {n b U i c} {d : ℕ → ℕ → ℕ} (h : ∀ a < n, Par (b a) (d a)) (e : ∀ a < n, ∀ k < 2, U i a=(0:ℝ) ∨ d a k%2=c k%2) : Par (combine n b U i) c := by
  refine ⟨trS fun a ha => (h a ha).1,fun k hk x => ?_⟩
  --> k : ℕ;  hk : k < 2;  x : Space  ⊢ combine n b U i ((rf k) x) = (-1) ^ c k * combine n b U i x
  simp only [combine,mul_sum]; refine sc fun a ha => ?_
  --> a : ℕ;  ha : a < n  ⊢ U i a * b a ((rf k) x) = (-1) ^ c k * (U i a * b a x)
  rcases e a ha k hk with z|z
  --> z : U i a = 0
  · simp [z]
  --> z : d a k % 2 = c k % 2
  rw [(h a ha).2 k hk,neg_one_pow_eq_pow_mod_two,z,← neg_one_pow_eq_pow_mod_two]; /-> ⊢ U i a * ((-1) ^ c k * b a x) = (-1) ^ c k * (U i a * b a x) -/ ring
lemma skip {f g c d} (h : Par f c) (h' : Par g d) {a : ℝ} (e : (c 0+d 0)%2+(c 1+d 1)%2=0 → a = J f g) : (if (c 0+d 0)%2+(c 1+d 1)%2≠0 then 0 else a) = J f g := by
  split_ifs with z
  swap; /-> z : ¬(c 0 + d 0) % 2 + (c 1 + d 1) % 2 ≠ 0  ⊢ a = J f g -/ exact e (by omega)
  --> z : (c 0 + d 0) % 2 + (c 1 + d 1) % 2 ≠ 0  ⊢ 0 = J f g
  obtain ⟨k,hk,o⟩ : ∃ k < 2, Odd (c k+d k) := by
    by_cases (c 0+d 0)%2=1
    --> h✝ : (c 0 + d 0) % 2 = 1
    exacts [⟨0,by omega,Nat.odd_iff.2 ‹_›⟩,⟨1,by omega,Nat.odd_iff.2 (by omega)⟩]
  have I (F : Space → ℝ) := (rf k).measurePreserving.integral_comp (rf k).toHomeomorph.measurableEmbedding F
  --> I : ∀ (F : Space → ℝ), ∫ (x : Space), F ((rf k) x) ∂volume = ∫ (y : Space), F y ∂volume
  have : J f g = (-1)^(c k+d k) * J f g := by
    unfold J; rw [← integral_const_mul,← I]; congr 1; ext x
    --> x : Space
    --> ⊢ ∫ (y : Space), f ((rf k) x) * g y / ‖(rf k) x - y‖ = (-1) ^ (c k + d k) * ∫ (y : Space), f x * g y / ‖x - y‖
    rw [← integral_const_mul,← I]; congr 1; ext y
    --> y : Space
    --> ⊢ f ((rf k) x) * g ((rf k) y) / ‖(rf k) x - (rf k) y‖ = (-1) ^ (c k + d k) * (f x * g y / ‖x - y‖)
    rw [h.2 k hk,h'.2 k hk,← map_sub,(rf k).norm_map]; /-> ⊢ (-1) ^ c k * f x * ((-1) ^ d k * g y) / ‖x - y‖ = (-1) ^ (c k + d k) * (f x * g y / ‖x - y‖) -/ ring
  rw [o.neg_one_pow] at this; /-> this : J f g = -1 * J f g -/ linarith
lemma band {n l m : ℕ} {c f : ℕ → ℝ} (h : l+m ≤ n) (z : ∀ a < n, c a=0 ∨ l ≤ a ∧ a < l+m) : ∑ a ∈ range m, c (l+a) * f (l+a) = ∑ a ∈ range n, c a*f a := by
  rw [← sum_subset (s₁ := Ico l (l+m)) (s₂ := range n) (by grind) (by grind),sum_Ico_eq_sum_range]; /-> ⊢ ∑ a ∈ range m, c (l + a) * f (l + a) = ∑ k ∈ range (l + m - l), c (l + k) * f (l + k) -/ simp
lemma Jb {n l m i : ℕ} {U : ℕ → ℕ → ℝ} {b : ℕ → Space → ℝ} {f g} {T : ℕ → ℝ} (h : l+m ≤ n) (z : ∀ a < n, U i a=0 ∨ l ≤ a ∧ a < l+m) (hb : ∀ a < n, Trial (b a)) (hf : Trial f) (hg : Trial g) (e : ∀ a < m, T a = J (b (l+a)*f) g) :
  ∑ a ∈ range m, U i (l+a) * T a = J (combine n b U i * f) g := by
  rw [sc fun a ha => by rw [e a ha],band (f := fun a => J (b a*f) g) h z,← JS _ hg]
  --> ⊢ J (fun x => ∑ i_1 ∈ range n, U i i_1 * (b i_1 * f) x) g = J (combine n b U i * f) g
  · congr 1; ext x; /-> x : Space  ⊢ ∑ i_1 ∈ range n, U i i_1 * (b i_1 * f) x = (combine n b U i * f) x -/ simp [combine,sum_mul,mul_assoc]
  --> ⊢ ∀ i < n, Trial (b i * f)
  intro a ha; have := hb a ha; show Trial fun x => b a x*f x; /-> a : ℕ;  ha : a < n;  this : Trial (b a) -/ fun_prop
lemma gc0 (n : ℕ) : ∀ t, t≠2*n → qm_gauss_coefficient t n 0 = 0 := by
  induction n with
  | zero => exact fun t h => HermiteGaussian.coefficient_eq_zero (by omega) _
  | succ n ih =>
    rintro (_|_|t) h
    · exact HermiteGaussian.coefficient_eq_zero (by omega) _
    · simp [HermiteGaussian.coefficient_succ]
    · simp [HermiteGaussian.coefficient_succ,ih t (by omega)]
lemma gcs (t : ℕ) (f : ℕ → ℝ) : ∑ i ∈ range (t+1), qm_gauss_coefficient t i 0 * f i = qm_gauss_coefficient t (t/2) 0 * f (t/2) :=
  sum_eq_single_of_mem _ (by grind) fun i _ h => by simp [gc0 i t (by omega)]
lemma pG {a z} (h : 0 < a) (l : ℕ → ℕ) : Par (gto a (ax z) fun k => l k) l := by
  refine ⟨trial_gto h,fun k hk x => ?_⟩
  --> k : ℕ;  hk : k < 2;  x : Space
  --> ⊢ gto a (ax z) (fun k => l ↑k) ((rf k) x) = (-1) ^ l k * gto a (ax z) (fun k => l ↑k) x
  interval_cases k <;> simp [gto,nsq,Fin.prod_univ_three,rfa] <;> ring
lemma pH {a z} (h : 0 < a) (l : ℕ → ℕ) : Par (fun x => hermiteGauss a (fun k => l k) (ax z-x)) l := by
  refine ⟨by fun_prop (disch := assumption),fun k hk x => ?_⟩
  --> k : ℕ;  hk : k < 2;  x : Space
  --> ⊢ … ((rf k) x) = (-1) ^ l k * (fun x => hermiteGauss a (fun k => l ↑k) (ax z - x)) x
  have e (t y) : HermiteGaussian.D t a y = (-1)^t*HermiteGaussian.D t a (-y) := by rw [← HermiteGaussian.D_neg,neg_neg]
  interval_cases k <;> simp [hermiteGauss_eq_prod,Fin.prod_univ_three,rfa]
  --> hk : 0 < 2
  --> ⊢ HermiteGaussian.D (l 0) a (x.ofLp 0) * HermiteGaussian.D (l 1) a (-x.ofLp 1) * HermiteGaussian.D (l 2) a (z - x.ofLp 2) = (-1) ^ l 0 * (HermiteGaussian.D (l 0) a (-x.ofLp 0) * HermiteGaussian.D (l 1) a (-x.ofLp 1) * HermiteGaussian.D (l 2) a (z - x.ofLp 2))
  · rw [e _ (x 0)]; /-> ⊢ (-1) ^ l 0 * … * … * … = (-1) ^ l 0 * (HermiteGaussian.D (l 0) a (-x.ofLp 0) * HermiteGaussian.D (l 1) a (-x.ofLp 1) * HermiteGaussian.D (l 2) a (z - x.ofLp 2)) -/ ring
  --> hk : 1 < 2
  --> ⊢ HermiteGaussian.D (l 0) a (-x.ofLp 0) * HermiteGaussian.D (l 1) a (x.ofLp 1) * HermiteGaussian.D (l 2) a (z - x.ofLp 2) = (-1) ^ l 1 * (HermiteGaussian.D (l 0) a (-x.ofLp 0) * HermiteGaussian.D (l 1) a (-x.ofLp 1) * HermiteGaussian.D (l 2) a (z - x.ofLp 2))
  · rw [e _ (x 1)]; /-> ⊢ … * ((-1) ^ l 1 * …) * … = (-1) ^ l 1 * (HermiteGaussian.D (l 0) a (-x.ofLp 0) * HermiteGaussian.D (l 1) a (-x.ofLp 1) * HermiteGaussian.D (l 2) a (z - x.ofLp 2)) -/ ring
lemma pcen (a b y z) : productCentre a (ax y) b (ax z) = ax ((a*y+b*z)/(a+b)) := by ext k; fin_cases k <;> simp [productCentre]

lemma scale {ψ : Config 16 → ℝ} (ht : Trial ψ) (hp : Pauli 8 ψ) {a b l : ℝ} (ha : 0 < a) (hb : 0 < b) (hl : 0 < l) {V : Config 16 → ℝ} (hV : Weight V)
  (le : ∀ᵐ x, (molecule 16 8 [(1, !₂[0, 0, -a]), (7, !₂[0, 0, 0]), (8, !₂[0, 0, b])]).potential x ≤ V x) :
  energyAt (a/l,b/l) * ∫ x, ψ x^2 ≤ l^2 * form ⟨1,fun _ => 0,Pauli 8⟩ ψ ψ + l * ∫ x, V x*(ψ x*ψ x) := by
  set M := molecule 16 8 [(1, !₂[0, 0, -a]), (7, !₂[0, 0, 0]), (8, !₂[0, 0, b])]
  let S : Particles 16 := ⟨fun _ => 1,fun x => l⁻¹*M.potential x,Pauli 8⟩
  have wM : Weight M.potential := Weight.molecule _ _
  have R : Regular S := Mild.regular (by simp only [S,M,molecule]; fun_prop) (fun _ => one_pos) (sector_pauli 8)
  have e : energyAt (a/l,b/l) = l^2*S.groundEnergy := by
    refine groundEnergy_similarity (Q := .refl ℝ _) (a := 0) hl rfl (fun x => ?_) (fun ψ c hc => pauli_similarity _ _ hl 8 ψ c hc)
    --> x : Fin 16 → Space
    --> ⊢ (molecule 16 8 [(1, !₂[0, 0, -(a / l, b / l).1]), (7, !₂[0, 0, 0]), (8, !₂[0, 0, (a / l, b / l).2])]).potential x = l ^ 2 * S.potential fun i => l • (LinearIsometryEquiv.refl ℝ Space) (x i) + 0
    simp only [S,M]; rw [potE _ _ ha hb,potE _ _ (by positivity) (by positivity)]
    have n (y z) : ‖l•y-ax z‖=l*‖y-ax (z/l)‖ := by
      rw [← norm_smul_of_nonneg hl.le]; congr 1; ext k; fin_cases k <;> simp; /-> ⊢ l * y.ofLp 2 - z = l * (y.ofLp 2 - z / l) -/ field_simp
    simp only [LinearIsometryEquiv.coe_refl,id,add_zero,n,← smul_sub,norm_smul_of_nonneg hl.le,zero_div,neg_div,← add_div]
    --> ⊢ 7 / (a / l) + 8 / ((a + b) / l) + 56 / (b / l) - ∑ i, (1 / ‖x i - ax (-(a / l))‖ + 7 / ‖x i - ax 0‖ + 8 / ‖x i - ax (b / l)‖) + ∑ i, ∑ j < i, 1 / ‖x i - x j‖ = l ^ 2 * (l⁻¹ * (7 / a + 8 / (a + b) + 56 / b - ∑ x_1, (1 / (l * ‖x x_1 - ax (-(a / l))‖) + 7 / (l * ‖x x_1 - ax 0‖) + 8 / (l * ‖x x_1 - ax (b / l)‖)) + ∑ x_1, ∑ x_2 < x_1, 1 / (l * ‖x x_1 - x x_2‖)))
    have d (u v : ℝ) : u/(l*v)=l⁻¹*(u/v) := by ring
    simp only [d,← mul_add,← mul_sum]; /-> ⊢ … = l ^ 2 * (l⁻¹ * (7 / a + 8 / (a + b) + 56 / b - l⁻¹ * ∑ i, (1 / ‖x i - ax (-(a / l))‖ + 7 / ‖x i - ax 0‖ + 8 / ‖x i - ax (b / l)‖) + l⁻¹ * ∑ i, ∑ i_1 < i, 1 / ‖x i - x i_1‖)) -/ field_simp
  have h := (R.le_groundEnergy_iff.1 le_rfl).admits R.weight ((smoothable_pauli 8).admits ht hp)
  --> h : S.groundEnergy * ∫ (x : Config 16), ψ x ^ 2 ≤ S.energy ψ
  rw [energy_eq R.weight ht] at h
  --> h : … ≤ ∑ i, (∫ (x : Config 16), gradSqOf i ψ x) / (2 * S.mass i) + ∫ (x : Fin 16 → Space), S.potential x * ψ x ^ 2
  rw [form_self,energy_eq (by fun_prop) ht,e]
  --> ⊢ l ^ 2 * S.groundEnergy * ∫ (x : Config 16), ψ x ^ 2 ≤ l ^ 2 * (∑ i, (∫ (x : Config 16), gradSqOf i ψ x) / (2 * ….mass i) + ∫ (x : Fin 16 → Space), { mass := 1, potential := fun x => 0, Allowed := Pauli 8 }.potential x * ψ x ^ 2) + …
  have m : ∫ x, M.potential x*ψ x^2 ≤ ∫ x, V x*(ψ x*ψ x) := integral_mono_ae (by fun_prop) (by fun_prop) (le.mono fun x h => by simp only [sq]; /-> x : Fin 16 → Space;  h : M.potential x ≤ V x  ⊢ M.potential x * (ψ x * ψ x) ≤ V x * (ψ x * ψ x) -/ exact mul_le_mul_of_nonneg_right h (mul_self_nonneg _))
  simp only [S,mul_assoc,integral_const_mul] at h
  --> h : { mass := fun x => 1, potential := fun x => l⁻¹ * M.potential x, Allowed := Pauli 8 }.groundEnergy * ∫ (x : Config 16), ψ x ^ 2 ≤ ∑ x, (∫ (x_1 : Config 16), gradSqOf x ψ x_1) / (2 * 1) + l⁻¹ * ∫ (a : Fin 16 → Space), M.potential a * ψ a ^ 2
  rw [mul_assoc]; refine (mul_le_mul_of_nonneg_left h (sq_nonneg l)).trans ?_
  --> ⊢ l ^ 2 * (∑ x, (∫ (x_1 : Config 16), gradSqOf x ψ x_1) / (2 * 1) + l⁻¹ * ∫ (a : Fin 16 → Space), M.potential a * ψ a ^ 2) ≤ …
  rw [mul_add,← mul_assoc,show l^2*l⁻¹=l by field_simp]; /-> ⊢ l ^ 2 * … + l * … ≤ … -/ simpa [hl] using m

def Low (E : ℝ) : Set (ℝ×ℝ) := {x ∈ {r : ℝ×ℝ | 0 < r.1 ∧ 0 < r.2} | energyAt x ≤ E}
lemma cell {f : ℝ → ℝ} {T n E b l0 l1 R0 R1 : ℝ} (hf : ConvexOn ℝ (Set.Ioi 0) f) (hT : 0 ≤ T) (hn : 0 < n) (hb : 0 < b) (a0 : 0 < l0) (a1 : 0 < l1) (b0 : 0 < R0) (b1 : 0 < R1)
  (h : ∀ l>0, ∀ R>0, energyAt (R/l,b/l)*n ≤ l^2*T+l*f R)
  (c : max (max (l0^2*T+l0*f R0) (l0^2*T+l0*f R1)) (max (l1^2*T+l1*f R0) (l1^2*T+l1*f R1))/n ≤ E) : JoinedIn (Low E) (R0/l0,b/l0) (R1/l1,b/l1) := by
  simp only [div_le_iff₀ hn,max_le_iff] at c
  --> c : (l0 ^ 2 * T + l0 * f R0 ≤ E * n ∧ l0 ^ 2 * T + l0 * f R1 ≤ E * n) ∧ l1 ^ 2 * T + l1 * f R0 ≤ E * n ∧ l1 ^ 2 * T + l1 * f R1 ≤ E * n
  have p {x y s : ℝ} (hx : 0 < x) (hy : 0 < y) (hs : s∈unitInterval) : 0 < (1-s)*x+s*y := convex_Ioi (0:ℝ) hx hy (sub_nonneg.2 hs.2) hs.1 (by ring)
  refine JoinedIn.ofLine (f := fun s => (((1-s)*R0+s*R1)/((1-s)*l0+s*l1),b/((1-s)*l0+s*l1))) ?_ (by simp) (by simp) ?_
  --> ⊢ ContinuousOn (fun s => (((1 - s) * R0 + s * R1) / ((1 - s) * l0 + s * l1), b / ((1 - s) * l0 + s * l1))) unitInterval
  · apply ContinuousOn.prodMk <;> exact ContinuousOn.div (by fun_prop) (by fun_prop) fun s hs => (p a0 a1 hs).ne'
  --> ⊢ (fun s => (((1 - s) * R0 + s * R1) / ((1 - s) * l0 + s * l1), b / ((1 - s) * l0 + s * l1))) '' unitInterval ⊆ Low E
  rintro _ ⟨s,hs,rfl⟩
  --> s : ℝ;  hs : s ∈ unitInterval
  --> ⊢ (fun s => (((1 - s) * R0 + s * R1) / ((1 - s) * l0 + s * l1), b / ((1 - s) * l0 + s * l1))) s ∈ Low E
  have pl := p a0 a1 hs; have pR := p b0 b1 hs; have u := sub_nonneg.2 hs.2; have v := hs.1
  --> pl : 0 < (1 - s) * l0 + s * l1;  pR : 0 < (1 - s) * R0 + s * R1;  u : 0 ≤ 1 - s;  v : 0 ≤ s
  refine ⟨⟨div_pos pR pl,div_pos hb pl⟩,le_of_mul_le_mul_right ((h _ pl _ pR).trans ?_) hn⟩
  --> ⊢ ((1 - s) * l0 + s * l1) ^ 2 * T + ((1 - s) * l0 + s * l1) * f ((1 - s) * R0 + s * R1) ≤ E * n
  have k := hf.2 b0 b1 u v (by ring); simp only [smul_eq_mul] at k
  --> k : f ((1 - s) * R0 + s * R1) ≤ (1 - s) * f R0 + s * f R1
  have : 0 ≤ s*(1-s)*(l0-l1)^2*T := by positivity
  linear_combination ((1-s)*l0+s*l1)*k+(1-s)*(1-s)*c.1.1+(1-s)*s*c.1.2+s*(1-s)*c.2.1+s*s*c.2.2+this
lemma cvx {n b A B C : ℝ} (hn : 0 ≤ n) (hb : 0 < b) (hC : 0 ≤ C) : ConvexOn ℝ (Set.Ioi 0) fun R : ℝ => n*(7/R+8/(R+b))+A+B*R+C*R^2 := by
  refine ⟨convex_Ioi _,fun x (hx : 0 < x) y (hy : 0 < y) s t hs ht e => ?_⟩
  --> x : ℝ;  hx : 0 < x;  y : ℝ;  hy : 0 < y;  s t : ℝ;  hs : 0 ≤ s;  ht : 0 ≤ t;  e : s + t = 1
  --> ⊢ (fun R => …) (s • x + t • y) ≤ s • (fun R => n * (7 / R + 8 / (R + b)) + A + B * R + C * R ^ 2) x + t • (fun R => n * (7 / R + 8 / (R + b)) + A + B * R + C * R ^ 2) y
  have i := (convexOn_zpow (𝕜 := ℝ) (-1)).2
  --> i : ∀ ⦃x : ℝ⦄, x ∈ Set.Ioi 0 → ∀ ⦃y : ℝ⦄, y ∈ Set.Ioi 0 → ∀ ⦃a b : ℝ⦄, 0 ≤ a → 0 ≤ b → a + b = 1 → (fun x => x ^ (-1)) (a • x + b • y) ≤ a • (fun x => x ^ (-1)) x + b • (fun x => x ^ (-1)) y
  have i1 := i hx hy hs ht e
  --> i1 : (fun x => x ^ (-1)) (s • x + t • y) ≤ s • (fun x => x ^ (-1)) x + t • (fun x => x ^ (-1)) y
  have i2 := i (add_pos hx hb) (add_pos hy hb) hs ht e
  --> i2 : (fun x => x ^ (-1)) (s • (x + b) + t • (y + b)) ≤ s • (fun x => x ^ (-1)) (x + b) + t • (fun x => x ^ (-1)) (y + b)
  have : 0 ≤ s*t*(x-y)^2*C := by positivity
  simp only [smul_eq_mul,zpow_neg_one] at i1 i2 ⊢
  --> i1 : (s * x + t * y)⁻¹ ≤ s * x⁻¹ + t * y⁻¹
  --> i2 : (s * (x + b) + t * (y + b))⁻¹ ≤ s * (x + b)⁻¹ + t * (y + b)⁻¹
  --> ⊢ n * (7 / (s * x + t * y) + 8 / (s * x + t * y + b)) + A + B * (s * x + t * y) + C * (s * x + t * y) ^ 2 ≤ s * (n * (7 / x + 8 / (x + b)) + A + B * x + C * x ^ 2) + t * (n * (7 / y + 8 / (y + b)) + A + B * y + C * y ^ 2)
  obtain rfl : s=1-t := by linarith
  --> ⊢ n * (7 / ((1 - t) * x + t * y) + 8 / ((1 - t) * x + t * y + b)) + A + B * ((1 - t) * x + t * y) + C * ((1 - t) * x + t * y) ^ 2 ≤ (1 - t) * … + …
  linear_combination 7*n*i1+8*n*i2+this
lemma tang (t z d : ℝ) (x : Space) : (1-t*d^2)*gto t (ax z) ![0,0,0] x+2*t*d*gto t (ax z) ![0,0,1] x ≤ exp (-t*‖x-ax (z+d)‖^2) := by
  have h := mul_le_mul_of_nonneg_right (add_one_le_exp (2*t*d*(x 2-z)-t*d^2)) (exp_pos (-t*‖x-ax z‖^2)).le
  --> h : (2 * t * d * (x.ofLp 2 - z) - t * d ^ 2 + 1) * rexp (-t * ‖x - ax z‖ ^ 2) ≤ rexp (2 * t * d * (x.ofLp 2 - z) - t * d ^ 2) * rexp (-t * ‖x - ax z‖ ^ 2)
  rw [← exp_add] at h
  --> h : … ≤ rexp (2 * t * d * (x.ofLp 2 - z) - t * d ^ 2 + -t * ‖x - ax z‖ ^ 2)
  refine le_trans (le_of_eq ?_) (h.trans (le_of_eq ?_))
  --> ⊢ … = (2 * t * d * (x.ofLp 2 - z) - t * d ^ 2 + 1) * rexp (-t * ‖x - ax z‖ ^ 2)
  · simp [gto,Fin.prod_univ_three]; /-> ⊢ (1 - t * d ^ 2) * rexp (-(t * ‖x - ax z‖ ^ 2)) + 2 * t * d * ((x.ofLp 2 - z) * rexp (-(t * ‖x - ax z‖ ^ 2))) = … * rexp (-(t * ‖x - ax z‖ ^ 2)) -/ ring
  --> ⊢ rexp (2 * t * d * (x.ofLp 2 - z) - t * d ^ 2 + -t * ‖x - ax z‖ ^ 2) = rexp (-t * ‖x - ax (z + d)‖ ^ 2)
  · simp [nsq]; /-> ⊢ … + -(t * (x.ofLp 0 ^ 2 + x.ofLp 1 ^ 2 + (x.ofLp 2 - z) ^ 2)) = -(t * (x.ofLp 0 ^ 2 + x.ofLp 1 ^ 2 + (x.ofLp 2 - (z + d)) ^ 2)) -/ ring
end U
end
end

-- Module Up
def Up.Facts : Prop :=
  (((Numerics.«umesh» (0 : ℕ)) = (0 : ℝ)) ∧ (((Numerics.«umesh» (2000 : ℕ)) = (0 : ℝ)) ∧ ((∀ «j» : ℕ, «j» < (Numerics.«uJ») → (((0 : ℝ) ≤ (Numerics.«uc» «j»)) ∧ ((0 : ℝ) ≤ (Numerics.«ut» «j»)))) ∧ (∀ «i» : ℕ, «i» < (2000 : ℕ) → ((0 : ℝ) ≤ (((Numerics.«upw» (Numerics.«umesh» … (the rest restates the numerics in Lean)
section
open Finset QM Real Numerics
noncomputable section
namespace U
def pr (w a : ℕ) : Space → ℝ := gto (ue a) (ax (uz w (uA (upg a)))) fun k => ul a k
def ao (w : ℕ) : ℕ → Space → ℝ := combine uP (pr w) uK
def mo (w : ℕ) : ℕ → Space → ℝ := combine 50 (ao w) (uU w)
def hf (w h : ℕ) : Space → ℝ := fun x => hermiteGauss (upe (uhP h)) (fun k => uht h k) (ax (ucen w (uhP h))-x)
lemma zz (w a) (k : Fin 3) : ax (uz w (uA (upg a))) k = uzz w a k := by fin_cases k <;> rfl
def pt (i : ℕ) : ℝ×ℝ := (uX i/100000,uY i/100000)
lemma anti (M : ℕ) (g : ℕ → ℕ → ℕ → ℕ → ℝ) (v : CI.Vec) : (∑ p ∈ range M, ∑ q ∈ range M, ∑ r ∈ range M, ∑ s ∈ range M, g p q r s*CI.dot M (CI.ann r (CI.ann p v)) (CI.ann s (CI.ann q v)))/2=(∑ p ∈ range M, ∑ q ∈ range M, ∑ r ∈ range M, ∑ s ∈ range M, (g p r q s-g p s q r)*CI.dot M (CI.ann q (CI.ann p v)) (CI.ann s (CI.ann r v)))/4 := by
    · rw [sum_div,sum_div]; refine sc fun p _ => ?_
      --> p : ℕ;  x✝ : p < M  ⊢ (∑ q ∈ range M, …) / 2 = (∑ q ∈ range M, …) / 4
      rw [sum_comm,sum_div,sum_div]; refine sc fun q _ => ?_
      --> q : ℕ;  x✝ : q < M
      --> ⊢ (∑ x ∈ range M, ∑ s ∈ range M, g p x q s * … ((CI.ann s) ((CI.ann x) v))) / 2 = (∑ r ∈ range M, ∑ s ∈ range M, (g p r q s - g p s q r) * ((CI.dot M) ((CI.ann q) ((CI.ann p) v))) ((CI.ann s) ((CI.ann r) v))) / 4
      simp only [sub_mul,sum_sub_distrib]
      --> ⊢ … = (∑ x ∈ range M, ∑ x_1 ∈ range M, g p x q x_1 * … ((CI.ann x_1) ((CI.ann x) v)) - ∑ x ∈ range M, ∑ x_1 ∈ range M, g p x_1 q x * ((CI.dot M) ((CI.ann q) ((CI.ann p) v))) ((CI.ann x_1) ((CI.ann x) v))) / 4
      have this (a b : ℝ) (h : b = -a) : a/2=(a-b)/4 := by rw [h]; /-> ⊢ a / 2 = (a - -a) / 4 -/ ring
      apply this; rw [sum_comm]; simp only [← sum_neg_distrib]; refine sc fun r _ => sc fun s _ => ?_
      --> r : ℕ;  x✝¹ : r < M;  s : ℕ;  x✝ : s < M
      --> ⊢ g p r q s * … ((CI.ann r) ((CI.ann s) v)) = -(g p r q s * … ((CI.ann s) ((CI.ann r) v)))
      rw [CI.ann_ann r]; /-> ⊢ g p r q s * … (-(CI.ann s) ((CI.ann r) v)) = … -/ simp
lemma regroup (o m : ℕ) (n : ℝ) (t W W' g2 : ℕ → ℕ → ℕ → ℕ → ℝ) (P : ℕ → ℕ → ℝ) (X : ℕ → ℕ → ℕ → ℕ → ℝ) (z : ∀ i j k l, g2 i k j l=0 ∧ g2 i l j k=0 → W i j k l=0)
  (WW : ∀ p q r s, p < o+m → q < o+m → r < o+m → s < o+m → W p q r s=W' p q r s) (w2 : ∀ p q r s, W' p q r s = -W' p q s r) (w3 : ∀ p q r s, W' p q r s = -W' q p r s)
  (t1 : ∀ a b i j, t a b i j = -t b a i j) (t2 : ∀ a b i j, t a b i j = -t a b j i) :
  ∑ i ∈ range o, ∑ j ∈ range o, ∑ k ∈ range o, ∑ l ∈ range o, W' i j k l*X i j k l+4*∑ i ∈ range o, ∑ a ∈ range m, ∑ c ∈ range m, W' i (o+a) i (o+c)*P a c-4*∑ a ∈ range m, ∑ k ∈ range o, ∑ b ∈ range m, ∑ j ∈ range o, t a b j k*∑ i ∈ range o, ∑ c ∈ range m, t c b j i*W' i (o+a) k (o+c)+∑ a ∈ range m, ∑ b ∈ range m, ∑ j ∈ range o, ∑ i ∈ range o, t a b i j*(2*W' (o+a) (o+b) i j+(∑ c ∈ range m, ∑ d ∈ range m, t c d i j*W' (o+a) (o+b) (o+c) (o+d))/2)=
  (∑ i ∈ range o, ∑ j ∈ range o, ∑ k ∈ range o, ∑ l ∈ range o, if g2 i k j l=0 ∧ g2 i l j k=0 then 0 else W i j k l*X i j k l)+4*∑ i ∈ range o, ∑ a ∈ range m, ∑ c ∈ range m, W i (o+a) i (o+c)*P a c-4*(∑ a ∈ range m, ∑ k ∈ range o, ∑ b ∈ range m, ∑ j ∈ range o, if t a b j k=0 then 0 else t a b j k*∑ i ∈ range o, ∑ c ∈ range m, if t c b j i=0 then 0 else t c b j i*W i (o+a) k (o+c))+2*∑ a ∈ range m, ∑ b ∈ range a, 2*∑ j ∈ range o, ∑ i ∈ range j, if t a b i j=0 then 0 else t a b i j*(2*W (o+a) (o+b) i j+(∑ c ∈ range m, ∑ d ∈ range m, if t c d i j=0 then 0 else t c d i j*W (o+a) (o+b) (o+c) (o+d))/2) := by
    refine congrArg₂ _ (congrArg₂ _ (congrArg₂ _ ?_ (congrArg _ ?_)) (congrArg _ ?_)) ?_
    --> ⊢ … = ∑ i ∈ range o, …
    · refine sc fun i _ => sc fun j _ => sc fun k _ => sc fun l _ => ?_
      --> i : ℕ;  x✝³ : i < o;  j : ℕ;  x✝² : j < o;  k : ℕ;  x✝¹ : k < o;  l : ℕ;  x✝ : l < o
      --> ⊢ W' i j k l * X i j k l = if g2 i k j l = 0 ∧ g2 i l j k = 0 then 0 else W i j k l * X i j k l
      symm; /-> ⊢ (if g2 i k j l = 0 ∧ g2 i l j k = 0 then 0 else W i j k l * X i j k l) = W' i j k l * X i j k l -/ rw [zif (fun h => by rw [z _ _ _ _ h,zero_mul]),WW] <;> omega
    --> ⊢ ∑ i ∈ range o, ∑ a ∈ range m, ∑ c ∈ range m, W' i (o + a) i (o + c) * P a c = ∑ i ∈ range o, ∑ a ∈ range m, ∑ c ∈ range m, W i (o + a) i (o + c) * P a c
    · refine sc fun i _ => sc fun j _ => sc fun k _ => ?_; /-> i : ℕ;  x✝² : i < o;  j : ℕ;  x✝¹ : j < m;  k : ℕ;  x✝ : k < m  ⊢ W' i (o + j) i (o + k) * P j k = W i (o + j) i (o + k) * P j k -/ rw [WW] <;> omega
    --> ⊢ ∑ a ∈ range m, ∑ k ∈ range o, ∑ b ∈ range m, ∑ j ∈ range o, t a b j k * ∑ i ∈ range o, ∑ c ∈ range m, t c b j i * W' i (o + a) k (o + c) = ∑ a ∈ range m, ∑ k ∈ range o, ∑ b ∈ range m, ∑ j ∈ range o, if t a b j k = 0 then 0 else t a b j k * ∑ i ∈ range o, ∑ c ∈ range m, if t c b j i = 0 then 0 else t c b j i * W i (o + a) k (o + c)
    · simp only [zsk]; refine sc fun i _ => sc fun j _ => sc fun k _ => sc fun l _ => congrArg _ (sc fun a _ => sc fun b _ => ?_); /-> i : ℕ;  x✝⁵ : i < m;  j : ℕ;  x✝⁴ : j < o;  k : ℕ;  x✝³ : k < m;  l : ℕ;  x✝² : l < o;  a : ℕ;  x✝¹ : a < o;  b : ℕ;  x✝ : b < m  ⊢ t b k l a * W' a (o + i) j (o + b) = t b k l a * W a (o + i) j (o + b) -/ rw [WW] <;> omega
    rw [Wick.half]
    --> ⊢ 2 * ∑ p ∈ range m, ∑ q ∈ range p, ∑ j ∈ range o, ∑ i ∈ range o, t p q i j * (2 * W' (o + p) (o + q) i j + (∑ c ∈ range m, ∑ d ∈ range m, t c d i j * W' (o + p) (o + q) (o + c) (o + d)) / 2) = …
    · refine congrArg _ (sc fun a _ => sc fun b _ => ?_); rw [Wick.half]
      --> a : ℕ;  x✝¹ : a < m;  b : ℕ;  x✝ : b < a
      --> ⊢ 2 * ∑ p ∈ range o, ∑ q ∈ range p, t a b q p * (2 * W' (o + a) (o + b) q p + (∑ c ∈ range m, ∑ d ∈ range m, t c d q p * W' (o + a) (o + b) (o + c) (o + d)) / 2) = …
      · simp only [zsk]; refine congrArg _ (sc fun j _ => sc fun i _ => ?_)
        --> j : ℕ;  x✝¹ : j < o;  i : ℕ;  x✝ : i < j
        --> ⊢ t a b i j * (2 * W' (o + a) (o + b) i j + (∑ c ∈ range m, ∑ d ∈ range m, t c d i j * W' (o + a) (o + b) (o + c) (o + d)) / 2) = t a b i j * (2 * W (o + a) (o + b) i j + (∑ x ∈ range m, ∑ x_1 ∈ range m, t x x_1 i j * W (o + a) (o + b) (o + x) (o + x_1)) / 2)
        rw [WW _ _ _ _ (by omega) (by omega) (by omega) (by omega)]
        --> ⊢ … = t a b i j * (2 * W' (o + a) (o + b) i j + …)
        refine congrArg _ (congrArg _ (congrArg (·/(2:ℝ)) (sc fun c _ => sc fun d _ => ?_))); /-> c : ℕ;  x✝¹ : c < m;  d : ℕ;  x✝ : d < m  ⊢ t c d i j * W' (o + a) (o + b) (o + c) (o + d) = t c d i j * W (o + a) (o + b) (o + c) (o + d) -/ rw [WW] <;> omega
      --> a : ℕ;  x✝¹ : a < m;  b : ℕ;  x✝ : b < a
      --> ⊢ ∀ p < o, ∀ q < o, t a b q p * (2 * W' (o + a) (o + b) q p + (∑ c ∈ range m, ∑ d ∈ range m, t c d q p * W' (o + a) (o + b) (o + c) (o + d)) / 2) = t a b p q * (2 * W' (o + a) (o + b) p q + (∑ c ∈ range m, ∑ d ∈ range m, t c d p q * W' (o + a) (o + b) (o + c) (o + d)) / 2)
      · intro j _ i _; simp only [fun a b => t2 a b i j,w2 _ _ i j,neg_mul,sum_neg_distrib]; /-> j : ℕ;  a✝¹ : j < o;  i : ℕ;  a✝ : i < o  ⊢ -(t a b j i * (2 * -W' (o + a) (o + b) j i + (-∑ x ∈ range m, ∑ x_1 ∈ range m, t x x_1 j i * W' (o + a) (o + b) (o + x) (o + x_1)) / 2)) = t a b j i * (2 * W' (o + a) (o + b) j i + (∑ c ∈ range m, ∑ d ∈ range m, t c d j i * W' (o + a) (o + b) (o + c) (o + d)) / 2) -/ ring
      --> a : ℕ;  x✝¹ : a < m;  b : ℕ;  x✝ : b < a
      --> ⊢ ∀ p < o, t a b p p * (2 * W' (o + a) (o + b) p p + (∑ c ∈ range m, ∑ d ∈ range m, t c d p p * W' (o + a) (o + b) (o + c) (o + d)) / 2) = 0
      · intro j _; /-> j : ℕ;  a✝ : j < o  ⊢ t a b j j * (2 * W' (o + a) (o + b) j j + (∑ c ∈ range m, ∑ d ∈ range m, t c d j j * W' (o + a) (o + b) (o + c) (o + d)) / 2) = 0 -/ rw [show t a b j j=0 by linarith only [t2 a b j j],zero_mul]
    --> ⊢ ∀ p < m, ∀ q < m, ∑ j ∈ range o, ∑ i ∈ range o, t p q i j * (2 * W' (o + p) (o + q) i j + (∑ c ∈ range m, ∑ d ∈ range m, t c d i j * W' (o + p) (o + q) (o + c) (o + d)) / 2) = ∑ j ∈ range o, ∑ i ∈ range o, t q p i j * (2 * W' (o + q) (o + p) i j + (∑ c ∈ range m, ∑ d ∈ range m, t c d i j * W' (o + q) (o + p) (o + c) (o + d)) / 2)
    · intro a _ b _; refine sc fun j _ => sc fun i _ => ?_
      --> a : ℕ;  a✝¹ : a < m;  b : ℕ;  a✝ : b < m;  j : ℕ;  x✝¹ : j < o;  i : ℕ;  x✝ : i < o
      --> ⊢ t a b i j * (2 * W' (o + a) (o + b) i j + (∑ c ∈ range m, ∑ d ∈ range m, t c d i j * W' (o + a) (o + b) (o + c) (o + d)) / 2) = t b a i j * (2 * W' (o + b) (o + a) i j + (∑ c ∈ range m, ∑ d ∈ range m, t c d i j * W' (o + b) (o + a) (o + c) (o + d)) / 2)
      simp only [t1 a b,w3 (o+a) (o+b),mul_neg,sum_neg_distrib]; /-> ⊢ -t b a i j * (-(2 * W' (o + b) (o + a) i j) + (-∑ x ∈ range m, ∑ x_1 ∈ range m, t x x_1 i j * W' (o + b) (o + a) (o + x) (o + x_1)) / 2) = … -/ ring
    --> ⊢ ∀ p < m, ∑ j ∈ range o, ∑ i ∈ range o, t p p i j * (2 * W' (o + p) (o + p) i j + (∑ c ∈ range m, ∑ d ∈ range m, t c d i j * W' (o + p) (o + p) (o + c) (o + d)) / 2) = 0
    · exact fun a _ => s0 fun j _ => s0 fun i _ => by rw [show t a a i j=0 by linarith only [t1 a a i j],zero_mul]
lemma nest (i : ℕ) (f : ℕ → ℝ) : ∑ k ∈ range i, f k = ∑ a ∈ range (i/36+1), ∑ b ∈ range 6, ∑ c ∈ range 6, if 36*a+6*b+c < i then f (36*a+6*b+c) else 0 := by
  rw [← sum_range_div_mod,← sum_range_div_mod]
  --> ⊢ ∑ k ∈ range i, f k = ∑ p ∈ range ((i / 36 + 1) * 6 * 6), if 36 * (p / 6 / 6) + 6 * (p / 6 % 6) + p % 6 < i then f (36 * (p / 6 / 6) + 6 * (p / 6 % 6) + p % 6) else 0
  have e (p : ℕ) : 36*(p/6/6)+6*(p/6%6)+p%6=p := by omega
  simp only [e,← sum_filter]; congr 1; ext; simp; /-> ⊢ a✝ < i → a✝ < (i / 36 + 1) * 6 * 6 -/ omega
theorem geo (FF : Up.Facts) (w : ℕ) (hw : w < uW) (hc : uchk w=0) : ∀ c < ust (w+1)-ust w, JoinedIn (Low uTop) (pt (ust w+c)) (pt (ust w+c+1)) := by
  obtain ⟨⟨m0,m1,cp,mc⟩,ep,fK,fH,fQ,fQQ,fMM,fM,fW,fU,fOO,fO,⟨-,-,-,-,-,-,-,fP⟩,-⟩ := FF
  --> m0 : umesh 0 = 0;  m1 : umesh 2000 = 0;  cp : ∀ j < uJ, 0 ≤ uc j ∧ 0 ≤ ut j
  --> mc : ∀ i < 2000, 0 ≤ upw (umesh i) (umesh (i + 1)) 0 + 1e-6 + ∑ k ∈ range 4, min 0 (upw (umesh i) (umesh (i + 1)) (k + 1))
  --> ep : ∀ a < uP, 0 < ue a
  --> fK : ∀ m < 50, uKl m + uKn m ≤ uP ∧ (∀ a < uP, uK m a = 0 ∨ uKl m ≤ a ∧ a < uKl m + uKn m) ∧ ∀ a < uP, ∀ k < 2, uK m a = 0 ∨ ul a k % 2 = uap m k % 2
  --> fH : ∀ h < uH, 0 < upe (uhP h) ∧ uht h 0 + uht h 1 + uht h 2 ≤ 4
  --> fQ : ∀ q < uQ, uqa q < uP ∧ uqb q < uP ∧ uPg (uqP q) 0 = upg (uqa q) ∧ uPg (uqP q) 1 = upg (uqb q) ∧ ∀ t < uql q 0 + 1, ∀ u < uql q 1 + 1, ∀ v < uql q 2 + 1, uhi q t u v < uH ∧ uhP (uhi q t u v) = uqP q ∧ uht (uhi q t u v) 0 = t ∧ uht (uhi q t u v) 1 = u ∧ uht (uhi q t u v) 2 = v
  --> fQQ : ∀ a < uP, ∀ b < uP, uQQ a b < uQ ∧ (uqa (uQQ a b) = a ∧ uqb (uQQ a b) = b ∨ uqa (uQQ a b) = b ∧ uqb (uQQ a b) = a)
  --> fMM : ∀ a < 50, ∀ b < 50, uMM a b < 1275 ∧ (uma (uMM a b) = a ∧ umb (uMM a b) = b ∨ uma (uMM a b) = b ∧ umb (uMM a b) = a)
  --> fM : ∀ q < 1275, uma q < 50 ∧ umb q < 50;  fW : ∀ w < uW, ∀ s < 2, ∀ i < 50, 0 < uWg w s i i
  --> fU : ∀ w < uW, ∀ p < 100, uUl w p + uUn w p ≤ 50 ∧ (∀ m < 50, uUl w p ≤ m ∧ m < uUl w p + uUn w p ∨ uU w p m = 0) ∧ ∀ m < 50, ∀ k < 2, uap m k % 2 = uop w p k % 2 ∨ uU w p m = 0
  --> fOO : ∀ a < 100, ∀ b < 100, a % 2 ≠ b % 2 ∨ uOO a b < 2550 ∧ (uoa (uOO a b) = a ∧ uob (uOO a b) = b ∨ uoa (uOO a b) = b ∧ uob (uOO a b) = a)
  --> fO : ∀ q < 2550, uoa q < 100 ∧ uob q < 100
  --> fP : ∀ w < uW, 0 < uz w 1 ∧ ust w < ust (w + 1) ∧ ∀ c < ust (w + 1) - ust w + 1, 0 < uX (ust w + c) ∧ 0 < uY (ust w + c)
  specialize fU w hw; specialize fP w hw
  --> fU : ∀ p < 100, uUl w p + uUn w p ≤ 50 ∧ (∀ m < 50, uUl w p ≤ m ∧ m < uUl w p + uUn w p ∨ uU w p m = 0) ∧ ∀ m < 50, ∀ k < 2, uap m k % 2 = uop w p k % 2 ∨ uU w p m = 0
  --> fP : 0 < uz w 1 ∧ ust w < ust (w + 1) ∧ ∀ c < ust (w + 1) - ust w + 1, 0 < uX (ust w + c) ∧ 0 < uY (ust w + c)
  have Pp' (a) (h : a < uP) : Par (pr w a) (ul a) := pG (ep a h) _
  have Pa (m) (h : m < 50) : Par (ao w m) (uap m) := .comb Pp' (fK m h).2.2
  have Pm (p) (h : p < 100) : Par (mo w p) (uop w p) := .comb Pa fun a ha k hk => ((fU p h).2.2 a ha k hk).symm
  have Ph (h) (c : h < uH) : Par (hf w h) (uht h) := pH (fH h c).1 _
  have Pq (q) (h : q < uQ) := (Pp' _ (fQ q h).1).mul (Pp' _ (fQ q h).2.1)
  --> Pq : ∀ q < uQ, Par (pr w (uqa q) * pr w (uqb q)) fun k => ul (uqa q) k + ul (uqb q) k
  have P2 (q) (h : q < 1275) := (Pa _ (fM q h).1).mul (Pa _ (fM q h).2)
  --> P2 : ∀ q < 1275, Par (ao w (uma q) * ao w (umb q)) fun k => uap (uma q) k + uap (umb q) k
  have P4 (q) (h : q < 2550) := (Pm _ (fO q h).1).mul (Pm _ (fO q h).2)
  --> P4 : ∀ q < 2550, Par (mo w (uoa q) * mo w (uob q)) fun k => uop w (uoa q) k + uop w (uob q) k
  have tp := fun a h => (Pp' a h).1
  --> tp : ∀ a < uP, Trial (pr w a)
  have ta := fun a h => (Pa a h).1
  --> ta : ∀ a < 50, Trial (ao w a)
  have e2 {a b} (ha : a < uP) (hb : b < uP) := add_pos (ep a ha) (ep b hb)
  --> e2 : ∀ {a b : ℕ}, a < uP → b < uP → 0 < ue a + ue b
  have orb : CI.SpinOrbitals 100 (·%2) (mo w) := by
    refine CI.SpinOrbitals.interleave (M := 50) (φ := fun s => combine 50 (ao w) (uU0 w s)) fun s hs => ?_
    --> s : ℕ;  hs : s < 2  ⊢ Orbitals 50 (combine 50 (ao w) (uU0 w s))
    refine orbitals_of_gramSchmidt ta (uS w) (uC w s) (uWg w s) (fun p hp q hq => ?_) (fun j _ i _ => by rw [uWg,nest i]; rfl) (fun i p => by rw [uU0,nest i]) (fW w hw s hs)
    --> p : ℕ;  hp : p < 50;  q : ℕ;  hq : q < 50  ⊢ ∫ (y : Space), ao w p y * ao w q y = uS w p q
    simp only [ao,combine,uS,zsk]
    --> ⊢ ∫ (y : Space), (∑ p_1 ∈ range uP, uK p p_1 * pr w p_1 y) * ∑ p ∈ range uP, uK q p * pr w p y = ∑ x ∈ range uP, uK p x * ∑ b ∈ range uP, uSt w x b * uK q b
    rw [integral_sum_mul_sum _ _ _ _ (fun a ha b hb => by have := tp a (mem_range.1 ha); have := tp b (mem_range.1 hb); /-> a : ℕ;  ha : a ∈ range uP;  b : ℕ;  hb : b ∈ range uP;  this✝ : Trial (pr w a);  this : Trial (pr w b)  ⊢ Integrable (fun x => pr w a x * pr w b x) volume -/ fun_prop)]
    --> ⊢ ∑ i ∈ range uP, ∑ j ∈ range uP, (uK p i * ∫ (x : Space), pr w i x * pr w j x) * uK q j = …
    refine sc fun a ha => ?_; rw [mul_sum]; refine sc fun b hb => ?_
    --> a : ℕ;  ha : a < uP;  b : ℕ;  hb : b < uP
    --> ⊢ (uK p a * ∫ (x : Space), pr w a x * pr w b x) * uK q b = uK p a * (uSt w a b * uK q b)
    rw [pr,pr,gto_overlap (e2 ha hb),Fin.prod_univ_three,mul_assoc (uK _ _)]; /-> ⊢ uK p a * (qm_overlap (ue a) ((ax (uz w (uA (upg a)))).ofLp 0) (ul a ↑0) (ue b) ((ax (uz w (uA (upg b)))).ofLp 0) (ul b ↑0) * qm_overlap (ue a) ((ax (uz w (uA (upg a)))).ofLp 1) (ul a ↑1) (ue b) ((ax (uz w (uA (upg b)))).ofLp 1) (ul b ↑1) * qm_overlap (ue a) ((ax (uz w (uA (upg a)))).ofLp 2) (ul a ↑2) (ue b) ((ax (uz w (uA (upg b)))).ofLp 2) (ul b ↑2) * uK q b) = uK p a * (uSt w a b * uK q b) -/ rfl
  unfold uchk at hc
  extract_lets -merge t tT n tz P H ga Up gU Pp cen X top F J00 E1 E J10 J20 J12 J22 J42a J42 J24 J44a J44 g2 W E2 T V R0 G val at hc
  --> t tT : ℕ → ℕ → ℕ → ℕ → ℝ;  n : ℝ;  tz : ℕ → ℕ → ℕ → ℕ;  P H ga Up gU Pp : ℕ → ℕ → ℝ;  cen : ℕ → ℝ
  --> X top : ℕ → ℕ → ℝ;  F : ℕ → ℕ → ℕ → ℝ;  J00 : ℕ → ℕ → ℝ;  E1 : ℕ → ℕ → ℕ → ℝ;  E : ℕ → ℕ → ℕ → ℕ → ℝ
  --> J10 J20 J12 J22 : ℕ → ℕ → ℝ;  J42a : ℕ → ℕ → ℕ → ℝ;  J42 J24 : ℕ → ℕ → ℝ;  J44a : ℕ → ℕ → ℕ → ℝ
  --> J44 : ℕ → ℕ → ℝ;  g2 W : ℕ → ℕ → ℕ → ℕ → ℝ;  E2 T V : ℝ;  R0 : ℕ → ℝ;  G : ℕ → ℕ → ℕ → ℝ
  --> val : ℕ → ℝ → ℝ → ℝ
  --> hc : (∑ c ∈ range (ust (w + 1) - ust w), if 0 ≤ T ∧ 0 < n ∧ 0 ≤ ∑ j ∈ range uJ, uc j * ut j * G c j 0 ∧ max (max (val c (ulam w (ust w + c)) (uRR w (ust w + c))) (val c (ulam w (ust w + c)) (uRR w (ust w + c + 1)))) (max (val c (ulam w (ust w + c + 1)) (uRR w (ust w + c))) (val c (ulam w (ust w + c + 1)) (uRR w (ust w + c + 1)))) / n ≤ uTop then 0 else 1) = 0
  have j00 (h) (hh : h < uH) (g) (hg : g < uH) : J00 h g = J (hf w h) (hf w g) := by
    refine skip (Ph h hh) (Ph g hg) fun _ => ?_
    --> x✝ : (uht h 0 + uht g 0) % 2 + (uht h 1 + uht g 1) % 2 = 0
    --> ⊢ (-1) ^ (uht g 0 + uht g 1 + uht g 2) * (ucx (uht h 0 + uht g 0) * (ucx (uht h 1 + uht g 1) * ∑ k ∈ range (uht h 2 + uht g 2 + 1), qm_gauss_coefficient (uht h 2 + uht g 2) k (cen (uhP h) - cen (uhP g)) * F (uhP h) (uhP g) ((uht h 0 + uht g 0) / 2 + (uht h 1 + uht g 1) / 2 + k))) = J (hf w h) (hf w g)
    unfold J hf; rw [hermiteGauss_repulsion (fH h hh).1 (fH g hg).1,hermiteCoulomb_eq_sum]
    simp only [PiLp.sub_apply,ax0,ax1,ax2,sub_self,gcs]
    simp only [mul_sum]; refine sc fun k hk => ?_
    --> k : ℕ;  hk : k < uht h 2 + uht g 2 + 1  ⊢ (long)
    have := (fH h hh).2; have := (fH g hg).2
    --> this✝ : uht h 0 + uht h 1 + uht h 2 ≤ 4;  this : uht g 0 + uht g 1 + uht g 2 ≤ 4  ⊢ (long)
    simp only [F,top]; rw [boys_down (by omega)]
    simp only [upf,X,urho,ucx,cen,Pi.add_apply,Fin.val_zero,Fin.val_one,Fin.val_two,zero_add,zero_pow two_ne_zero]; ac_rfl
  have sH (q) (hq : q < uQ) (g) (hg : Trial g) (T : ℕ → ℝ) (hT : ∀ h < uH, T h=J (hf w h) g) : (∑ a ∈ range (uql q 0+1), ∑ b ∈ range (uql q 1+1), ∑ c ∈ range (uql q 2+1), if Ez q a b=0 then 0 else E q a b c*T (uhi q a b c)) = J (pr w (uqa q)*pr w (uqb q)) g := by
    obtain ⟨ha,hb,g0,g1,k⟩ := fQ q hq
    --> ha : uqa q < uP;  hb : uqb q < uP;  g0 : uPg (uqP q) 0 = upg (uqa q)
    --> g1 : uPg (uqP q) 1 = upg (uqb q)
    --> k : ∀ t < uql q 0 + 1, ∀ u < uql q 1 + 1, ∀ v < uql q 2 + 1, uhi q t u v < uH ∧ uhP (uhi q t u v) = uqP q ∧ uht (uhi q t u v) 0 = t ∧ uht (uhi q t u v) 1 = u ∧ uht (uhi q t u v) 2 = v
    have : pr w (uqa q)*pr w (uqb q) = fun x => ∑ a ∈ range (uql q 0+1), upr w (uqa q) (uqb q) 0 a*∑ b ∈ range (uql q 1+1), upr w (uqa q) (uqb q) 1 b*∑ c ∈ range (uql q 2+1), upr w (uqa q) (uqb q) 2 c*hf w (uhi q a b c) x := by
      ext x; simp only [Pi.mul_apply,pr]; rw [gto_mul (e2 ha hb)]
      --> x : Space
      --> ⊢ (hermiteSum (ue (uqa q)) (ax (uz w (uA (upg (uqa q))))) (fun k => ul (uqa q) ↑k) (ue (uqb q)) (ax (uz w (uA (upg (uqb q))))) (fun k => ul (uqb q) ↑k) fun t => hermiteGauss (ue (uqa q) + ue (uqb q)) t (productCentre (ue (uqa q)) (ax (uz w (uA (upg (uqa q))))) (ue (uqb q)) (ax (uz w (uA (upg (uqb q))))) - x)) = …
      refine sc fun a ha => congrArg _ (sc fun b hb => congrArg _ (sc fun c hc => congrArg _ ?_))
      --> a : ℕ;  ha : a < (fun k => ul (uqa q) ↑k) 0 + (fun k => ul (uqb q) ↑k) 0 + 1;  b : ℕ
      --> hb : b < (fun k => ul (uqa q) ↑k) 1 + (fun k => ul (uqb q) ↑k) 1 + 1;  c : ℕ
      --> hc : c < (fun k => ul (uqa q) ↑k) 2 + (fun k => ul (uqb q) ↑k) 2 + 1
      --> ⊢ (fun t => …) ![a, b, c] = hf w (uhi q a b c) x
      obtain ⟨-,k,k0,k1,k2⟩ := k a ha b hb c hc
      --> k : uhP (uhi q a b c) = uqP q;  k0 : uht (uhi q a b c) 0 = a;  k1 : uht (uhi q a b c) 1 = b
      --> k2 : uht (uhi q a b c) 2 = c
      simp only [hf,k,pcen,ucen,upe,g0,g1,ue]; congr 1; ext j; /-> j : Fin (Nat.succ 2)  ⊢ ![a, b, c] j = uht (uhi q a b c) ↑j -/ fin_cases j <;> simp [k0,k1,k2]
    have tr := fun a ha b hb c hc => (Ph _ (k a ha b hb c hc).1).1
    --> tr : ∀ a < uql q 0 + 1, ∀ b < uql q 1 + 1, ∀ c < uql q 2 + 1, Trial (hf w (uhi q a b c))
    rw [this,JS (fun a ha => trS fun b hb => trS (tr a ha b hb)) hg]; refine sc fun a ha => ?_
    --> a : ℕ;  ha : a < uql q 0 + 1
    --> ⊢ (∑ b ∈ range (uql q 1 + 1), …) = upr w (uqa q) (uqb q) 0 a * J (fun x => ∑ i ∈ range (uql q 1 + 1), upr w (uqa q) (uqb q) 1 i * ∑ i_1 ∈ range (uql q 2 + 1), upr w (uqa q) (uqb q) 2 i_1 * hf w (uhi q a i i_1) x) g
    rw [JS (fun b hb => trS (tr a ha b hb)) hg,mul_sum]; refine sc fun b hb => ?_
    --> b : ℕ;  hb : b < uql q 1 + 1
    --> ⊢ (∑ c ∈ range (uql q 2 + 1), …) = upr w (uqa q) (uqb q) 0 a * (upr w (uqa q) (uqb q) 1 b * J (fun x => ∑ i ∈ range (uql q 2 + 1), upr w (uqa q) (uqb q) 2 i * hf w (uhi q a b i) x) g)
    rw [JS (tr a ha b hb) hg,mul_sum,mul_sum]; refine sc fun c hc => ?_
    --> c : ℕ;  hc : c < uql q 2 + 1
    --> ⊢ (if Ez q a b = 0 then 0 else E q a b c * T (uhi q a b c)) = upr w (uqa q) (uqb q) 0 a * (upr w (uqa q) (uqb q) 1 b * (upr w (uqa q) (uqb q) 2 c * J (hf w (uhi q a b c)) g))
    rw [zif,hT _ (k a ha b hb c hc).1]; /-> ⊢ E q a b c * J (hf w (uhi q a b c)) g = … -/ simp only [E,E1,mul_assoc]
    --> ⊢ Ez q a b = 0 → E q a b c * T (uhi q a b c) = 0
    intro z; have z : upz q 0 a*upz q 1 b=0 := by by_contra h; rw [Ez,if_neg h] at z; /-> z : 1 = 0;  h : ¬upz q 0 a * upz q 1 b = 0  ⊢ False -/ omega
    change upz q 0 a*(upz q 1 b*_)*_=0; rw [← mul_assoc,z]; /-> ⊢ 0 * E1 q 2 c * T (uhi q a b c) = 0 -/ simp
  have sK (q) (hq : q < 1275) (g) (hg : Trial g) (T : ℕ → ℝ) (hT : ∀ q < uQ, T q=J (pr w (uqa q)*pr w (uqb q)) g) : ∑ a ∈ range (uKn (uma q)), uK (uma q) (uKl (uma q)+a)*∑ b ∈ range (uKn (umb q)), uK (umb q) (uKl (umb q)+b)*T (uQQ (uKl (uma q)+a) (uKl (umb q)+b)) = J (ao w (uma q)*ao w (umb q)) g := by
    obtain ⟨x,y,-⟩ := fK _ (fM q hq).1; obtain ⟨x',y',-⟩ := fK _ (fM q hq).2
    --> x : uKl (uma q) + uKn (uma q) ≤ uP
    --> y : ∀ a < uP, uK (uma q) a = 0 ∨ uKl (uma q) ≤ a ∧ a < uKl (uma q) + uKn (uma q)
    --> x' : uKl (umb q) + uKn (umb q) ≤ uP
    --> y' : ∀ a < uP, uK (umb q) a = 0 ∨ uKl (umb q) ≤ a ∧ a < uKl (umb q) + uKn (umb q)
    refine Jb x y tp (ta _ (fM q hq).2) hg fun a ha => ?_
    --> a : ℕ;  ha : a < uKn (uma q)  ⊢ … = J (pr w (uKl (uma q) + a) * ao w (umb q)) g
    rw [mul_comm]; refine Jb x' y' tp (tp _ (by omega)) hg fun b hb => ?_
    --> b : ℕ;  hb : b < uKn (umb q)
    --> ⊢ T (uQQ (uKl (uma q) + a) (uKl (umb q) + b)) = J (pr w (uKl (umb q) + b) * pr w (uKl (uma q) + a)) g
    obtain ⟨l,k⟩ := fQQ (uKl (uma q)+a) (by omega) (uKl (umb q)+b) (by omega)
    --> l : uQQ (uKl (uma q) + a) (uKl (umb q) + b) < uQ
    --> k : uqa (uQQ (uKl (uma q) + a) (uKl (umb q) + b)) = uKl (uma q) + a ∧ uqb (uQQ (uKl (uma q) + a) (uKl (umb q) + b)) = uKl (umb q) + b ∨ uqa (uQQ (uKl (uma q) + a) (uKl (umb q) + b)) = uKl (umb q) + b ∧ uqb (uQQ (uKl (uma q) + a) (uKl (umb q) + b)) = uKl (uma q) + a
    rw [hT _ l]; /-> ⊢ J (pr w (uqa …) * pr w (uqb (uQQ (uKl (uma q) + a) (uKl (umb q) + b)))) g = … -/ rcases k with k|k <;> simp only [k,mul_comm]
  have sU (p) (hp : p < 100) (m) (hm : m < 50) (g) (hg : Trial g) (T : ℕ → ℝ) (hT : ∀ q < 1275, T q=J (ao w (uma q)*ao w (umb q)) g) : ∑ a ∈ range (uUn w p), uU w p (uUl w p+a)*T (uMM (uUl w p+a) m) = J (mo w p*ao w m) g := by
    obtain ⟨x,y,-⟩ := fU p hp
    --> x : uUl w p + uUn w p ≤ 50;  y : ∀ m < 50, uUl w p ≤ m ∧ m < uUl w p + uUn w p ∨ uU w p m = 0
    refine Jb x (fun a h => (y a h).symm) ta (ta m hm) hg fun a ha => ?_
    --> a : ℕ;  ha : a < uUn w p  ⊢ T (uMM (uUl w p + a) m) = J (ao w (uUl w p + a) * ao w m) g
    obtain ⟨l,k⟩ := fMM (uUl w p+a) (by omega) m hm
    --> l : uMM (uUl w p + a) m < 1275
    --> k : uma (uMM (uUl w p + a) m) = uUl w p + a ∧ umb (uMM (uUl w p + a) m) = m ∨ uma (uMM (uUl w p + a) m) = m ∧ umb (uMM (uUl w p + a) m) = uUl w p + a
    rw [hT _ l]; /-> ⊢ J (ao w (uma (uMM (uUl w p + a) m)) * ao w (umb (uMM (uUl w p + a) m))) g = J (ao w (uUl w p + a) * ao w m) g -/ rcases k with k|k <;> simp only [k,mul_comm]
  have sV (q) (hq : q < 2550) (g) (hg : Trial g) (T : ℕ → ℕ → ℝ) (hT : ∀ p < 100, ∀ m < 50, T p m=J (mo w p*ao w m) g) : ∑ a ∈ range (uUn w (uob q)), uU w (uob q) (uUl w (uob q)+a)*T (uoa q) (uUl w (uob q)+a) = J (mo w (uoa q)*mo w (uob q)) g := by
    obtain ⟨x,y,-⟩ := fU _ (fO q hq).2
    --> x : uUl w (uob q) + uUn w (uob q) ≤ 50
    --> y : ∀ m < 50, uUl w (uob q) ≤ m ∧ m < uUl w (uob q) + uUn w (uob q) ∨ uU w (uob q) m = 0
    rw [mul_comm]; refine Jb x (fun a h => (y a h).symm) ta (Pm _ (fO q hq).1).1 hg fun a ha => ?_
    --> a : ℕ;  ha : a < uUn w (uob q)
    --> ⊢ T (uoa q) (uUl w (uob q) + a) = J (ao w (uUl w (uob q) + a) * mo w (uoa q)) g
    rw [hT _ (fO q hq).1 _ (by omega),mul_comm]
  have j10 (h hh q hq) : J10 h q = _ := skip (Pq q hq) (Ph h hh) fun _ => sH q hq _ (Ph h hh).1 (J00 h) fun g hg => (j00 h hh g hg).trans (Jc (Ph h hh).1 (Ph g hg).1)
  --> j10 : ∀ h < uH, ∀ q < uQ, J10 h q = J (pr w (uqa q) * pr w (uqb q)) (hf w h)
  have j20 (h hh q hq) : J20 h q = _ := skip (P2 q hq) (Ph h hh) fun _ => sK q hq _ (Ph h hh).1 (J10 h) (j10 h hh)
  --> j20 : ∀ h < uH, ∀ q < 1275, J20 h q = J (ao w (uma q) * ao w (umb q)) (hf w h)
  have j12 (h hh q hq) : J12 h q = _ := skip (Pq q hq) (P2 h hh) fun _ => sH q hq _ (P2 h hh).1 (J20 · h) fun g hg => (j20 g hg h hh).trans (Jc (P2 h hh).1 (Ph g hg).1)
  --> j12 : ∀ h < 1275, ∀ q < uQ, J12 h q = J (pr w (uqa q) * pr w (uqb q)) (ao w (uma h) * ao w (umb h))
  have j22 (h hh q hq) : J22 h q = _ := skip (P2 q hq) (P2 h hh) fun _ => sK q hq _ (P2 h hh).1 (J12 h) (j12 h hh)
  --> j22 : ∀ h < 1275, ∀ q < 1275, J22 h q = J (ao w (uma q) * ao w (umb q)) (ao w (uma h) * ao w (umb h))
  have j32 (h hh p hp m hm) : J42a h p m = _ := skip ((Pm p hp).mul (Pa m hm)) (P2 h hh) fun _ => sU p hp m hm _ (P2 h hh).1 (J22 h) (j22 h hh)
  --> j32 : ∀ h < 1275, ∀ p < 100, ∀ m < 50, J42a h p m = J (mo w p * ao w m) (ao w (uma h) * ao w (umb h))
  have j42 (h hh q hq) : J42 h q = _ := skip (P4 q hq) (P2 h hh) fun _ => sV q hq _ (P2 h hh).1 (J42a h) (j32 h hh)
  --> j42 : ∀ h < 1275, ∀ q < 2550, J42 h q = J (mo w (uoa q) * mo w (uob q)) (ao w (uma h) * ao w (umb h))
  have j34 (h hh p hp m hm) : J44a h p m = _ := skip ((Pm p hp).mul (Pa m hm)) (P4 h hh) fun _ => sU p hp m hm _ (P4 h hh).1 (J42 · h) fun g hg => (j42 g hg h hh).trans (Jc (P4 h hh).1 (P2 g hg).1)
  --> j34 : ∀ h < 2550, ∀ p < 100, ∀ m < 50, J44a h p m = J (mo w p * ao w m) (mo w (uoa h) * mo w (uob h))
  have j44 (h hh q hq) : J44 h q = _ := skip (P4 q hq) (P4 h hh) fun _ => sV q hq _ (P4 h hh).1 (J44a h) (j34 h hh)
  --> j44 : ∀ h < 2550, ∀ q < 2550, J44 h q = J (mo w (uoa q) * mo w (uob q)) (mo w (uoa h) * mo w (uob h))
  obtain ⟨g,hg⟩ : ∃ g : ℕ → ℕ → ℕ → ℕ → ℝ, ∀ p q r s, g p q r s = if p%2=q%2 ∧ r%2=s%2 then J (mo w p*mo w q) (mo w r*mo w s) else 0 := ⟨_,fun _ _ _ _ => rfl⟩
  have gg (p q r s) (hp : p < 100) (hq : q < 100) (hr : r < 100) (hs : s < 100) : g2 p q r s = g r s p q := by
    simp only [g2,hg,and_comm (a := r%2=s%2)]; split_ifs with h; swap; /-> h : ¬(p % 2 = q % 2 ∧ r % 2 = s % 2)  ⊢ 0 = 0 -/ rfl
    --> h : p % 2 = q % 2 ∧ r % 2 = s % 2  ⊢ J44 (uOO p q) (uOO r s) = J (mo w r * mo w s) (mo w p * mo w q)
    obtain ⟨a,b⟩ := (fOO p hp q hq).resolve_left (not_not.2 h.1)
    --> a : uOO p q < 2550;  b : uoa (uOO p q) = p ∧ uob (uOO p q) = q ∨ uoa (uOO p q) = q ∧ uob (uOO p q) = p
    obtain ⟨c,d⟩ := (fOO r hr s hs).resolve_left (not_not.2 h.2)
    --> c : uOO r s < 2550;  d : uoa (uOO r s) = r ∧ uob (uOO r s) = s ∨ uoa (uOO r s) = s ∧ uob (uOO r s) = r
    rw [j44 _ a _ c]; /-> ⊢ J (mo w (uoa (uOO r s)) * mo w (uob (uOO r s))) (mo w (uoa (uOO p q)) * mo w (uob (uOO p q))) = … -/ rcases b with b|b <;> rcases d with d|d <;> simp only [b,d,mul_comm]
  clear j44 j34 j42 j32 j22 j12 j20 j10 j00 sV sU sK sH
  have tm (p) : Trial (mo w p) := trS ta
  have tmm (p q) : Trial (mo w p*mo w q) := by have := tm p; have := tm q; show Trial fun x => mo w p x*mo w q x; /-> this✝ : Trial (mo w p);  this : Trial (mo w q) -/ fun_prop
  have gs (p q r s) : g p q r s = g r s p q := by simp only [hg,Jc (tmm p q) (tmm r s),and_comm]
  have gt (p q r s) : g p q r s = g q p s r := by simp only [hg,mul_comm,eq_comm]
  let W' := fun p q r s => g p r q s-g p s q r
  have WW (p q r s) (hp : p < 100) (hq : q < 100) (hr : r < 100) (hs : s < 100) : W p q r s = W' p q r s := by
    simp only [W,W']; /-> ⊢ g2 p r q s - g2 p s q r = g p r q s - g p s q r -/ rw [gg _ _ _ _ hp hr hq hs,gg _ _ _ _ hp hs hq hr,gs q,gs q]
  have w1 (p q r s) : W' p q r s = W' r s p q := by simp only [W']; /-> ⊢ g p r q s - g p s q r = g r p s q - g r q s p -/ rw [gt p r,gt p s,gs s p]
  have w2 (p q r s) : W' p q r s = -W' p q s r := by simp [W']
  have w3 (p q r s) : W' p q r s = -W' q p r s := by rw [w1,w2,w1]
  have t1 (a b i j) : t a b i j = -t b a i j := by simp only [t,ut2]; /-> ⊢ (if a % 2 + b % 2 ≠ i % 2 + j % 2 then 0 else if b < a then ut1 w a b i j else if a < b then -ut1 w b a i j else 0) = -if b % 2 + a % 2 ≠ i % 2 + j % 2 then 0 else if a < b then ut1 w b a i j else if b < a then -ut1 w a b i j else 0 -/ split_ifs <;> first | omega | simp
  have t2 (a b i j) : t a b i j = -t a b j i := by
    have this (a b) : ut1 w a b i j = -ut1 w a b j i := by simp only [ut1]; /-> ⊢ (if j < i then ut0 w a b i j else if i < j then -ut0 w a b j i else 0) = -if i < j then ut0 w a b j i else if j < i then -ut0 w a b i j else 0 -/ split_ifs <;> first | omega | simp
    simp only [t,ut2,this]; /-> ⊢ (if a % 2 + b % 2 ≠ i % 2 + j % 2 then 0 else if b < a then -ut1 w a b j i else if a < b then - -ut1 w b a j i else 0) = -if a % 2 + b % 2 ≠ j % 2 + i % 2 then 0 else if b < a then ut1 w a b j i else if a < b then -ut1 w b a j i else 0 -/ split_ifs <;> first | omega | simp
  obtain ⟨v,vs,v0,v1,v2⟩ := Wick.state 84 t t1 t2 (fun a b i j => or_iff_not_imp_right.2 fun h => if_pos h) n P H rfl (fun a c => by
    --> a c : ℕ  ⊢ P a c = (∑ b ∈ range 84, ∑ j ∈ range 16, ∑ i ∈ range 16, t a b i j * t c b i j) / 2
    refine congrArg (·/(2:ℝ)) (sc fun b _ => sc fun j _ => zif fun h => s0 fun i hi => ?_)
    --> b : ℕ;  x✝¹ : b < 84;  j : ℕ;  x✝ : j < 16;  h : tz a b j = 0 ∨ tz c b j = 0;  i : ℕ;  hi : i < 16
    --> ⊢ t a b i j * t c b i j = 0
    rcases h with h|h <;> have := sum_eq_zero_iff.1 h i (mem_range.2 hi) <;> simp at this <;> simp [this]) (fun _ _ => rfl)
  --> v : CI.Vec;  vs : v ∈ CI.sector (16 + 84) (fun x => x % 2) 8 8;  v0 : ((CI.dot (16 + 84)) v) v = n
  --> v1 : ∀ p < 16 + 84, ∀ q < 16 + 84, ((CI.dot (16 + 84)) ((CI.ann p) v)) ((CI.ann q) v) = if p < 16 then if q < 16 then (if p = q then n else 0) - H q p else 0 else if q < 16 then 0 else P (p - 16) (q - 16)
  rw [show 16+84=100 from rfl] at vs v0 v1 v2
  --> vs : v ∈ CI.sector 100 (fun x => x % 2) 8 8;  v0 : ((CI.dot 100) v) v = n
  --> v1 : ∀ p < 100, ∀ q < 100, ((CI.dot 100) ((CI.ann p) v)) ((CI.ann q) v) = …
  have hE : (∑ p ∈ range 100, ∑ q ∈ range 100, ∑ r ∈ range 100, ∑ s ∈ range 100, g p q r s*CI.dot 100 (CI.ann r (CI.ann p v)) (CI.ann s (CI.ann q v)))/2=E2 := by
    rw [anti 100 g v]
    --> ⊢ (∑ p ∈ range 100, ∑ q ∈ range 100, ∑ r ∈ range 100, ∑ s ∈ range 100, (g p r q s - g p s q r) * ((CI.dot 100) ((CI.ann q) ((CI.ann p) v))) ((CI.ann s) ((CI.ann r) v))) / 4 = E2
    refine congrArg (·/(4:ℝ)) ((v2 W' w1 w2).trans ?_)
    exact regroup 16 84 n t W W' g2 P _ (fun _ _ _ _ h => by simp only [W,h.1,h.2,sub_self]) WW w2 w3 t1 t2
  have mp : mo w = combine uP (pr w) Up := by
    ext p x; simp only [mo,ao,combine,Up,mul_sum,sum_mul,mul_assoc]; /-> p : ℕ;  x : Space  ⊢ ∑ p_1 ∈ range 50, ∑ i ∈ range uP, uU w p p_1 * (uK p_1 i * pr w i x) = ∑ x_1 ∈ range uP, ∑ x_2 ∈ range 50, uU w p x_2 * (uK x_2 x_1 * pr w x_1 x) -/ exact sum_comm
  let ψ := CI.wave 16 8 100 (·%2) (mo w) v
  have one {B c h g} (e : Elements (N := 16) B c h g) : ∑ p ∈ range 100, ∑ q ∈ range 100, (if p%2=q%2 then h (mo w p) (mo w q) else 0)*CI.dot 100 (CI.ann p v) (CI.ann q v) = ∑ a ∈ range uP, ∑ b ∈ range uP, Pp a b*h (pr w a) (pr w b) := by
    simp only [Pp,gU,mul_sum,sum_mul]; rw [c4]; refine sc fun p hp => sc fun q hq => ?_
    --> p : ℕ;  hp : p < 100;  q : ℕ;  hq : q < 100
    --> ⊢ … = ∑ i ∈ range uP, ∑ j ∈ range uP, Up p i * ((if p % 2 = q % 2 then ga p q else 0) * Up q j) * h (pr w i) (pr w j)
    rw [show CI.dot 100 (CI.ann p v) (CI.ann q v)=ga p q from v1 p hp q hq,mp,e.one_combine tp]
    --> ⊢ (if p % 2 = q % 2 then ∑ p_1 ∈ range uP, ∑ q_1 ∈ range uP, Up p p_1 * h (pr w p_1) (pr w q_1) * Up q q_1 else 0) * ga p q = …
    split_ifs; swap; /-> h✝ : ¬p % 2 = q % 2  ⊢ 0 * ga p q = ∑ x ∈ range uP, ∑ x_1 ∈ range uP, Up p x * (0 * Up q x_1) * h (pr w x) (pr w x_1) -/ simp
    --> h✝ : p % 2 = q % 2
    --> ⊢ (∑ p_1 ∈ range uP, …) * ga p q = ∑ x ∈ range uP, ∑ x_1 ∈ range uP, Up p x * (ga p q * Up q x_1) * h (pr w x) (pr w x_1)
    simp only [sum_mul]; /-> ⊢ ∑ x ∈ range uP, ∑ i ∈ range uP, Up p x * h (pr w x) (pr w i) * Up q i * ga p q = … -/ exact sc fun a _ => sc fun b _ => by ring
  have hn : ∫ x, ψ x^2=n := by simp only [sq]; /-> ⊢ ∫ (x : Config 16), ψ x * ψ x = n -/ exact (CI.overlap_wave orb rfl vs vs).trans v0
  have hT : form ⟨1,fun _ => 0,Pauli 8⟩ ψ ψ=T := by
    have e := elements_form (S := (⟨1,fun _ => 0,Pauli 8⟩ : Particles 16)) (c := 0) (v := fun _ => 0) (w := fun _ _ => 0) (fun _ => rfl) {eq := by simp, symm := by simp}
    --> e : Elements (form { mass := 1, potential := fun x => 0, Allowed := Pauli 8 }) 0 (form₁ fun x => 0) fun ρ σ => ∫ (y : Space) (z : Space), ρ y * σ z * 0
    rw [CI.element_wave e orb rfl vs vs,CI.element,one e]
    --> ⊢ 0 * ((CI.dot 100) v) v + ∑ a ∈ range uP, ∑ b ∈ range uP, Pp a b * form₁ (fun x => 0) (pr w a) (pr w b) + (∑ p ∈ range 100, ∑ q ∈ range 100, ∑ r ∈ range 100, ∑ s ∈ range 100, (if p % 2 = q % 2 ∧ r % 2 = s % 2 then ∫ (y : Space) (z : Space), (mo w p * mo w q) y * (mo w r * mo w s) z * 0 else 0) * ((CI.dot 100) ((CI.ann r) ((CI.ann p) v))) ((CI.ann s) ((CI.ann q) v))) / 2 = T
    simp only [zero_mul,mul_zero,integral_zero,ite_self,sum_const_zero,zero_div,zero_add,add_zero]
    --> ⊢ ∑ a ∈ range uP, ∑ b ∈ range uP, Pp a b * form₁ (fun x => 0) (pr w a) (pr w b) = T
    refine sc fun a ha => sc fun b hb => congrArg _ ?_
    --> a : ℕ;  ha : a < uP;  b : ℕ;  hb : b < uP  ⊢ form₁ (fun x => 0) (pr w a) (pr w b) = uTp w a b
    rw [form₁_eq (by fun_prop) (tp a ha) (tp b hb)]
    --> ⊢ ∑ k, (∫ (x : Space), pd (unit k) (pr w a) x * pd (unit k) (pr w b) x) / 2 + ∫ (x : Space), 0 * (pr w a x * pr w b x) = uTp w a b
    simp only [pr,gto_slopes (e2 ha hb),zero_mul,integral_zero,add_zero,uTp,sum_range,prod_range,zz,uov,Fin.ext_iff]
  --> hT : form { mass := 1, potential := fun x => 0, Allowed := Pauli 8 } ψ ψ = T
  have hV (c : ℝ) (u : Space → ℝ) (hu : Weight u) : ∫ x, (c+∑ i, u (x i)+∑ i, ∑ j ∈ Iio i, 1/‖x i-x j‖)*(ψ x*ψ x) = c*n+∑ a ∈ range uP, ∑ b ∈ range uP, Pp a b*(∫ y, u y*(pr w a y*pr w b y))+E2 := by
    have e := elements_mean (N := 16) (c := c) (v := u) (w := fun y z => 1/‖y-z‖) {eq := fun _ => rfl, symm := fun y z => by rw [norm_sub_rev]}
    --> e : Elements (fun φ ψ => ∫ (x : Config 16), (c + ∑ i, u (x i) + ∑ i, ∑ j < i, 1 / ‖x i - x j‖) * (φ x * ψ x)) c (fun φ χ => ∫ (y : Space), u y * (φ y * χ y)) fun ρ σ => ∫ (y : Space) (z : Space), ρ y * σ z * (1 / ‖y - z‖)
    refine (CI.element_wave e orb rfl vs vs).trans ?_
    --> ⊢ CI.element 100 (fun x => x % 2) c (fun p q => ∫ (y : Space), u y * (mo w p y * mo w q y)) (fun p q r s => ∫ (y : Space) (z : Space), (mo w p * mo w q) y * (mo w r * mo w s) z * (1 / ‖y - z‖)) v v = …
    rw [CI.element,one e,← hE,← v0]; simp only [hg,J,mul_one_div]
  clear one hE v2 v1
  intro c hcc
  --> c : ℕ;  hcc : c < ust (w + 1) - ust w
  have k := sum_eq_zero_iff.1 hc c (mem_range.2 hcc)
  --> k : (if 0 ≤ T ∧ 0 < n ∧ 0 ≤ ∑ j ∈ range uJ, uc j * ut j * G c j 0 ∧ max (max (val c (ulam w (ust w + c)) (uRR w (ust w + c))) (val c (ulam w (ust w + c)) (uRR w (ust w + c + 1)))) (max (val c (ulam w (ust w + c + 1)) (uRR w (ust w + c))) (val c (ulam w (ust w + c + 1)) (uRR w (ust w + c + 1)))) / n ≤ uTop then 0 else 1) = 0
  obtain ⟨T0,n0,C0,k⟩ := (Ne.ite_eq_left_iff (by decide)).1 k
  --> T0 : 0 ≤ T;  n0 : 0 < n;  C0 : 0 ≤ ∑ j ∈ range uJ, uc j * ut j * G c j 0
  --> k : max (max (val c (ulam w (ust w + c)) (uRR w (ust w + c))) (val c (ulam w (ust w + c)) (uRR w (ust w + c + 1)))) (max (val c (ulam w (ust w + c + 1)) (uRR w (ust w + c))) (val c (ulam w (ust w + c + 1)) (uRR w (ust w + c + 1)))) / n ≤ uTop
  obtain ⟨b0,-,xy⟩ := fP
  --> b0 : 0 < uz w 1;  xy : ∀ c < ust (w + 1) - ust w + 1, 0 < uX (ust w + c) ∧ 0 < uY (ust w + c)
  have pp (i) (h : 0 < uX i ∧ 0 < uY i) : 0 < ulam w i ∧ 0 < uRR w i ∧ pt i=(uRR w i/ulam w i,uz w 1/ulam w i) := by
    obtain ⟨x,y⟩ := h; unfold uRR ulam pt
    --> x : 0 < uX i;  y : 0 < uY i
    --> ⊢ 0 < uz w 1 / (↑(uY i) / 100000) ∧ 0 < ↑(uX i) / 100000 * (uz w 1 / (↑(uY i) / 100000)) ∧ (↑(uX i) / 100000, ↑(uY i) / 100000) = (↑(uX i) / 100000 * (uz w 1 / (↑(uY i) / 100000)) / (uz w 1 / (↑(uY i) / 100000)), uz w 1 / (uz w 1 / (↑(uY i) / 100000)))
    refine ⟨by positivity,by positivity,?_⟩; /-> ⊢ (↑(uX i) / 100000, ↑(uY i) / 100000) = (↑(uX i) / 100000 * (uz w 1 / (↑(uY i) / 100000)) / (uz w 1 / (↑(uY i) / 100000)), uz w 1 / (uz w 1 / (↑(uY i) / 100000))) -/ congr 1 <;> field_simp
  obtain ⟨a0,r0,p0⟩ := pp _ (xy c (by omega)); obtain ⟨a1,r1,p1⟩ := pp (ust w+c+1) (xy (c+1) (by omega))
  --> a0 : 0 < ulam w (ust w + c);  r0 : 0 < uRR w (ust w + c)
  --> p0 : pt (ust w + c) = (uRR w (ust w + c) / ulam w (ust w + c), uz w 1 / ulam w (ust w + c))
  --> a1 : 0 < ulam w (ust w + c + 1);  r1 : 0 < uRR w (ust w + c + 1)
  --> p1 : pt (ust w + c + 1) = (uRR w (ust w + c + 1) / ulam w (ust w + c + 1), uz w 1 / ulam w (ust w + c + 1))
  rw [p0,p1]
  --> ⊢ JoinedIn (Low uTop) (uRR w (ust w + c) / ulam w (ust w + c), uz w 1 / ulam w (ust w + c)) (uRR w (ust w + c + 1) / ulam w (ust w + c + 1), uz w 1 / ulam w (ust w + c + 1))
  refine cell (f := fun R => V+n*(7/R+8/(R+uz w 1)+56/uz w 1+0.000016)-∑ j ∈ range uJ, uc j*((1-ut j*(R0 c-R)^2)*G c j 0+2*ut j*(R0 c-R)*G c j 1)) ?_ T0 n0 b0 a0 a1 r0 r1 (fun l hl R hR => ?_) k
  --> ⊢ ConvexOn ℝ (Set.Ioi 0) fun R => V + n * (7 / R + 8 / (R + uz w 1) + 56 / uz w 1 + 16e-6) - ∑ j ∈ range uJ, uc j * ((1 - ut j * (R0 c - R) ^ 2) * G c j 0 + 2 * ut j * (R0 c - R) * G c j 1)
  · refine (cvx (A := V+n*(56/uz w 1+0.000016)-∑ j ∈ range uJ, uc j*((1-ut j*R0 c^2)*G c j 0+2*ut j*R0 c*G c j 1)) (B := ∑ j ∈ range uJ, 2*uc j*ut j*(G c j 1-R0 c*G c j 0)) n0.le b0 C0).congr fun R _ => ?_
    --> R : ℝ;  x✝ : R ∈ Set.Ioi 0
    --> ⊢ (fun R => n * (7 / R + 8 / (R + uz w 1)) + (V + n * (56 / uz w 1 + 16e-6) - ∑ j ∈ range uJ, uc j * ((1 - ut j * R0 c ^ 2) * G c j 0 + 2 * ut j * R0 c * G c j 1)) + (∑ j ∈ range uJ, 2 * uc j * ut j * (G c j 1 - R0 c * G c j 0)) * R + (∑ j ∈ range uJ, uc j * ut j * G c j 0) * R ^ 2) R = …
    have : ∑ j ∈ range uJ, uc j*((1-ut j*(R0 c-R)^2)*G c j 0+2*ut j*(R0 c-R)*G c j 1) = ∑ j ∈ range uJ, uc j*((1-ut j*R0 c^2)*G c j 0+2*ut j*R0 c*G c j 1)-(∑ j ∈ range uJ, 2*uc j*ut j*(G c j 1-R0 c*G c j 0))*R-(∑ j ∈ range uJ, uc j*ut j*G c j 0)*R^2 := by
      simp only [sum_mul,← sum_sub_distrib]; /-> ⊢ … = ∑ x ∈ range uJ, (uc x * ((1 - ut x * R0 c ^ 2) * G c x 0 + 2 * ut x * R0 c * G c x 1) - 2 * uc x * ut x * (G c x 1 - R0 c * G c x 0) * R - uc x * ut x * G c x 0 * R ^ 2) -/ exact sc fun _ _ => by ring
    simp only [this]; /-> ⊢ … = … - (∑ j ∈ range uJ, uc j * ((1 - ut j * R0 c ^ 2) * G c j 0 + 2 * ut j * R0 c * G c j 1) - (∑ j ∈ range uJ, 2 * uc j * ut j * (G c j 1 - R0 c * G c j 0)) * R - (∑ j ∈ range uJ, uc j * ut j * G c j 0) * R ^ 2) -/ ring
  --> l : ℝ;  hl : l > 0;  R : ℝ;  hR : R > 0
  --> ⊢ energyAt (R / l, uz w 1 / l) * n ≤ l ^ 2 * T + l * (V + n * (7 / R + 8 / (R + uz w 1) + 56 / uz w 1 + 16e-6) - ∑ j ∈ range uJ, uc j * ((1 - ut j * (R0 c - R) ^ 2) * G c j 0 + 2 * ut j * (R0 c - R) * G c j 1))
  let q := fun (j : Fin uJ) (k : ℕ) => gto (ut j) (ax (-R0 c)) ![0,0,k]
  have tq (j k) : Tempered (q j k) := tempered_gto (cp _ j.2).2
  let u := fun y : Space => -(7*(1/‖y-ax 0‖)+8*(1/‖y-ax (uz w 1)‖)+∑ j : Fin uJ, uc j*((1-ut j*(R0 c-R)^2)*q j 0 y+2*ut j*(R0 c-R)*q j 1 y))
  have wu : Weight u := by simp only [u]; /-> ⊢ Weight fun y => -(7 * (1 / ‖y - ax 0‖) + 8 * (1 / ‖y - ax (uz w 1)‖) + ∑ j, uc ↑j * ((1 - ut ↑j * (R0 c - R) ^ 2) * q j 0 y + 2 * ut ↑j * (R0 c - R) * q j 1 y)) -/ fun_prop
  have S := scale (ψ := ψ) (CI.trial_wave orb) CI.pauli_wave hR b0 hl (V := fun x => (7/R+8/(R+uz w 1)+56/uz w 1+0.000016)+∑ i, u (x i)+∑ i, ∑ j ∈ Iio i, 1/‖x i-x j‖) (by clear_value u; fun_prop) (by
    --> ⊢ ∀ᵐ (x : Fin 16 → Space), (molecule 16 8 [(1, !₂[0, 0, -R]), (7, !₂[0, 0, 0]), (8, !₂[0, 0, uz w 1])]).potential x ≤ … + 16e-6 + ∑ i, u (x i) + ∑ i, ∑ j < i, 1 / ‖x i - x j‖
    filter_upwards [ae_all_iff.2 fun i : Fin 16 => ae_particle (volume.ae_ne (ax (-R))) i] with x hx
    --> x : Fin 16 → Space;  hx : ∀ (i : Fin 16), x i ≠ ax (-R)
    rw [potE _ _ hR b0]
    --> ⊢ … - ∑ i, (1 / ‖x i - ax (-R)‖ + 7 / ‖x i - ax 0‖ + 8 / ‖x i - ax (uz w 1)‖) + ∑ i, ∑ j < i, 1 / ‖x i - x j‖ ≤ 7 / R + 8 / (R + uz w 1) + 56 / uz w 1 + 16e-6 + ∑ i, u (x i) + ∑ i, ∑ j < i, 1 / ‖x i - x j‖
    have this (i) : -0.000001-u (x i) ≤ 1/‖x i-ax (-R)‖+7/‖x i-ax 0‖+8/‖x i-ax (uz w 1)‖ := by
      have p := norm_sub_pos_iff.2 (hx i)
      --> p : 0 < ‖x i - ax (-R)‖
      have h := Minorant.le (g := umesh) (B := -0.000001) (P := upw) (n := 4) ((minorant_poles 0 1 (by simp)).add (.sum fun j hj => minorant_gaussian (-uc j) (cp j hj).2)) (fun i hi => by linarith only [mc i hi]) (by norm_num : 0 < 2000) m0.ge p (m0 ▸ p.le) (.inl m1)
      --> h : -1e-6 ≤ 0 / ‖x i - ax (-R)‖ ^ 2 + 1 / ‖x i - ax (-R)‖ + ∑ j ∈ range uJ, -uc j * rexp (-ut j * ‖x i - ax (-R)‖ ^ 2)
      have h2 := sle fun j hj => mul_le_mul_of_nonneg_left (tang (ut j) (-R0 c) (R0 c-R) (x i)) (cp j hj).1
      --> h2 : ∑ i_1 ∈ range uJ, uc i_1 * ((1 - ut i_1 * (R0 c - R) ^ 2) * gto (ut i_1) (ax (-R0 c)) ![0, 0, 0] (x i) + 2 * ut i_1 * (R0 c - R) * gto (ut i_1) (ax (-R0 c)) ![0, 0, 1] (x i)) ≤ ∑ i_1 ∈ range uJ, uc i_1 * rexp (-ut i_1 * ‖x i - ax (-R0 c + (R0 c - R))‖ ^ 2)
      rw [show -R0 c+(R0 c-R) = -R by ring] at h2
      --> h2 : … ≤ ∑ i_1 ∈ range uJ, uc i_1 * rexp (-ut i_1 * ‖x i - ax (-R)‖ ^ 2)
      simp only [neg_mul,sum_neg_distrib,sum_range] at h h2
      --> h : -1e-6 ≤ … + -∑ i_1, uc ↑i_1 * rexp (-(ut ↑i_1 * ‖x i - ax (-R)‖ ^ 2))
      --> h2 : ∑ i_1, uc ↑i_1 * ((1 - ut ↑i_1 * (R0 c - R) ^ 2) * gto (ut ↑i_1) (ax (-R0 c)) ![0, 0, 0] (x i) + 2 * ut ↑i_1 * (R0 c - R) * gto (ut ↑i_1) (ax (-R0 c)) ![0, 0, 1] (x i)) ≤ ∑ i_1, uc ↑i_1 * rexp (-(ut ↑i_1 * ‖x i - ax (-R)‖ ^ 2))
      simp only [u,q]; /-> ⊢ -1e-6 - -(7 * (1 / ‖x i - ax 0‖) + 8 * (1 / ‖x i - ax (uz w 1)‖) + ∑ x_1, uc ↑x_1 * ((1 - ut ↑x_1 * (R0 c - R) ^ 2) * gto (ut ↑x_1) (ax (-R0 c)) ![0, 0, 0] (x i) + 2 * ut ↑x_1 * (R0 c - R) * gto (ut ↑x_1) (ax (-R0 c)) ![0, 0, 1] (x i))) ≤ … -/ linear_combination h+h2
    have := sum_le_sum (s := univ) fun i _ => this i
    --> this : ∑ i, (-1e-6 - u (x i)) ≤ ∑ i, (1 / ‖x i - ax (-R)‖ + 7 / ‖x i - ax 0‖ + 8 / ‖x i - ax (uz w 1)‖)
    simp only [sum_sub_distrib,sum_const,card_univ,Fintype.card_fin,nsmul_eq_mul] at this; push_cast at this; /-> this : 16 * -1e-6 - ∑ x_1, u (x x_1) ≤ ∑ i, (1 / ‖x i - ax (-R)‖ + 7 / ‖x i - ax 0‖ + 8 / ‖x i - ax (uz w 1)‖) -/ linarith only [this])
  --> S : energyAt (R / l, uz w 1 / l) * ∫ (x : Config 16), ψ x ^ 2 ≤ l ^ 2 * form { mass := 1, potential := fun x => 0, Allowed := Pauli 8 } ψ ψ + l * ∫ (x : Config 16), (7 / R + 8 / (R + uz w 1) + 56 / uz w 1 + 16e-6 + ∑ i, u (x i) + ∑ i, ∑ j < i, 1 / ‖x i - x j‖) * (ψ x * ψ x)
  rw [hn,hT,hV _ _ wu] at S
  --> S : energyAt (R / l, uz w 1 / l) * n ≤ l ^ 2 * T + l * (((… + 16e-6) * n + ∑ a ∈ range uP, ∑ b ∈ range uP, Pp a b * ∫ (y : Space), u y * (pr w a y * pr w b y)) + E2)
  refine S.trans (le_of_eq (congrArg _ (congrArg _ ?_)))
  --> ⊢ (… * n + ∑ a ∈ range uP, ∑ b ∈ range uP, Pp a b * ∫ (y : Space), u y * (pr w a y * pr w b y)) + E2 = V + n * (7 / R + 8 / (R + uz w 1) + 56 / uz w 1 + 16e-6) - …
  have I (a) (ha : a < uP) (b) (hb : b < uP) : ∫ y, u y*(pr w a y*pr w b y) = -((7*uVp w 0 a b+8*uVp w (uz w 1) a b)+∑ j : Fin uJ, uc j*((1-ut j*(R0 c-R)^2)*uGp w j (-R0 c) 0 a b+2*ut j*(R0 c-R)*uGp w j (-R0 c) 1 a b)) := by
    have := tp a ha; have := tp b hb
    --> this✝ : Trial (pr w a);  this : Trial (pr w b)
    have i1 (z) : ∫ y, 1/‖y-ax z‖*(pr w a y*pr w b y)=uVp w z a b := by
      unfold pr; rw [gto_coulomb (e2 ha hb)]; simp only [hermiteCoulomb_eq,pcen,PiLp.sub_apply,ax0,ax1,sub_self]; /-> ⊢ (2 * π / (ue a + ue b) * hermiteSum (ue a) (ax (uz w (uA (upg a)))) (fun k => ul a ↑k) (ue b) (ax (uz w (uA (upg b)))) (fun k => ul b ↑k) fun t => qm_hermite_coulomb (ue a + ue b) (t 0) (t 1) (t 2) 0 0 ((ax ((ue a * uz w (uA (upg a)) + ue b * uz w (uA (upg b))) / (ue a + ue b))).ofLp 2 - (ax z).ofLp 2)) = uVp w z a b -/ rfl
    have i2 (j k) : ∫ y, q j k y*(pr w a y*pr w b y)=uGp w j (-R0 c) k a b := by
      simp only [q,pr]; rw [gto_triple (by linarith only [e2 ha hb,(cp _ j.2).2]),Fin.prod_univ_three]; rfl
    simp only [u,neg_mul,add_mul,sum_mul,mul_assoc]
    --> ⊢ ∫ (y : Space), -(7 * (1 / ‖y - ax 0‖ * (pr w a y * pr w b y)) + 8 * (1 / ‖y - ax (uz w 1)‖ * (pr w a y * pr w b y)) + ∑ x, uc ↑x * ((1 - ut ↑x * (R0 c - R) ^ 2) * (q x 0 y * (pr w a y * pr w b y)) + 2 * (ut ↑x * ((R0 c - R) * (q x 1 y * (pr w a y * pr w b y)))))) = -(… + ∑ x, uc ↑x * ((1 - ut ↑x * (R0 c - R) ^ 2) * uGp w (↑x) (-R0 c) 0 a b + 2 * (ut ↑x * ((R0 c - R) * uGp w (↑x) (-R0 c) 1 a b))))
    simp (disch := fun_prop) only [integral_neg,integral_add,integral_finsetSum,integral_const_mul,i1,i2]
  rw [sc fun a ha => sc fun b hb => by rw [I a ha b hb,mul_neg,mul_add]]
  --> ⊢ … + ∑ i ∈ range uP, ∑ i_1 ∈ range uP, -(Pp i i_1 * (7 * uVp w 0 i i_1 + 8 * uVp w (uz w 1) i i_1) + Pp i i_1 * ∑ j, uc ↑j * ((1 - ut ↑j * (R0 c - R) ^ 2) * uGp w (↑j) (-R0 c) 0 i i_1 + 2 * ut ↑j * (R0 c - R) * uGp w (↑j) (-R0 c) 1 i i_1)) + E2 = …
  have : ∑ j ∈ range uJ, uc j*((1-ut j*(R0 c-R)^2)*G c j 0+2*ut j*(R0 c-R)*G c j 1) = ∑ a ∈ range uP, ∑ b ∈ range uP, Pp a b*∑ j : Fin uJ, uc j*((1-ut j*(R0 c-R)^2)*uGp w j (-R0 c) 0 a b+2*ut j*(R0 c-R)*uGp w j (-R0 c) 1 a b) := by
    rw [sum_range]; simp only [G,zsk,mul_sum,← sum_add_distrib]
    --> ⊢ ∑ x, ∑ x_1 ∈ range uP, ∑ i ∈ range uP, uc ↑x * ((1 - ut ↑x * (R0 c - R) ^ 2) * (Pp x_1 i * uGp w (↑x) (-R0 c) 0 x_1 i) + 2 * ut ↑x * (R0 c - R) * (Pp x_1 i * uGp w (↑x) (-R0 c) 1 x_1 i)) = ∑ x ∈ range uP, ∑ x_1 ∈ range uP, ∑ i, Pp x x_1 * (uc ↑i * ((1 - ut ↑i * (R0 c - R) ^ 2) * uGp w (↑i) (-R0 c) 0 x x_1 + 2 * ut ↑i * (R0 c - R) * uGp w (↑i) (-R0 c) 1 x x_1))
    rw [sum_comm]; refine sc fun a _ => ?_; rw [sum_comm]; /-> a : ℕ;  x✝ : a < uP  ⊢ ∑ y ∈ range uP, ∑ x, uc ↑x * ((1 - ut ↑x * (R0 c - R) ^ 2) * (Pp a y * uGp w (↑x) (-R0 c) 0 a y) + 2 * ut ↑x * (R0 c - R) * (Pp a y * uGp w (↑x) (-R0 c) 1 a y)) = ∑ x ∈ range uP, ∑ i, Pp a x * (uc ↑i * ((1 - ut ↑i * (R0 c - R) ^ 2) * uGp w (↑i) (-R0 c) 0 a x + 2 * ut ↑i * (R0 c - R) * uGp w (↑i) (-R0 c) 1 a x)) -/ exact sc fun b _ => sum_congr rfl fun _ _ => by ring
  simp only [this,V,zsk,sum_neg_distrib,sum_add_distrib]; ring
theorem path (F : Up.Facts) : JoinedIn (Low uTop) (2,5.2) (5,2.2) := by
  have g := geo F
  --> g : ∀ w < uW, uchk w = 0 → ∀ c < ust (w + 1) - ust w, JoinedIn (Low uTop) (pt (ust w + c)) (pt (ust w + c + 1))
  obtain ⟨-,-,-,-,-,-,-,-,-,-,-,-,⟨s,a,b,c,d,p,l,m⟩,k,-⟩ := F
  --> s : ust 0 = 0;  a : uX 0 = 200000;  b : uY 0 = 520000;  c : uX (ust uW) = 500000
  --> d : uY (ust uW) = 220000;  p : 0 < uW;  l : uW ≤ 49
  --> m : ∀ w < uW, 0 < uz w 1 ∧ ust w < ust (w + 1) ∧ ∀ c < ust (w + 1) - ust w + 1, 0 < uX (ust w + c) ∧ 0 < uY (ust w + c)
  --> k : ∀ a < 7, ∀ b < 7, uW ≤ 7 * a + b ∨ uchk (7 * a + b) = 0
  replace g := fun w (hw : w < uW) => g w hw (by have := k (w/7) (by omega) (w%7) (by omega); rw [Nat.div_add_mod] at this; /-> w : ℕ;  hw : w < uW;  this : uW ≤ w ∨ uchk w = 0  ⊢ uchk w = 0 -/ omega)
  --> g : ∀ w < uW, ∀ c < ust (w + 1) - ust w, JoinedIn (Low uTop) (pt (ust w + c)) (pt (ust w + c + 1))
  have : ∀ w ≤ uW, JoinedIn (Low uTop) (pt 0) (pt (ust w)) := by
    intro w; induction w with
    --> ⊢ 0 ≤ uW → JoinedIn (Low uTop) (pt 0) (pt (ust 0))
    | zero => have := (g 0 p 0 (by have := (m 0 p).2.1; omega)).source_mem; rw [s] at this ⊢; /-> this : pt (0 + 0) ∈ Low uTop  ⊢ 0 ≤ uW → JoinedIn (Low uTop) (pt 0) (pt 0) -/ exact fun _ => .refl this
    | succ w ih =>
      --> w : ℕ;  ih : w ≤ uW → JoinedIn (Low uTop) (pt 0) (pt (ust w))
      --> ⊢ w + 1 ≤ uW → JoinedIn (Low uTop) (pt 0) (pt (ust (w + 1)))
      intro h
      --> h : w + 1 ≤ uW
      have : ∀ c ≤ ust (w+1)-ust w, JoinedIn (Low uTop) (pt 0) (pt (ust w+c)) := by
        intro c; induction c with
        --> ⊢ 0 ≤ ust (w + 1) - ust w → JoinedIn (Low uTop) (pt 0) (pt (ust w + 0))
        | zero => exact fun _ => ih (by omega)
        --> c : ℕ;  i : c ≤ ust (w + 1) - ust w → JoinedIn (Low uTop) (pt 0) (pt (ust w + c))
        --> ⊢ c + 1 ≤ ust (w + 1) - ust w → JoinedIn (Low uTop) (pt 0) (pt (ust w + (c + 1)))
        | succ c i => exact fun hc => (i (by omega)).trans (g w h c hc)
      simpa only [Nat.add_sub_cancel' (m w h).2.1.le] using this _ le_rfl
  convert this _ le_rfl <;> norm_num [pt,a,b,c,d]
end U
end
end

-- Module Om
def Om.Facts : Prop :=
  (∀ «j» : ℕ, «j» < (Numerics.«oJ») → ((0 : ℝ) ≤ (Numerics.«ot» «j»))) ∧
  (∀ «a» : ℕ, «a» < (Numerics.«nS») → (∀ «u» : ℕ, «u» < (Numerics.«pn» «a») → ((0 : ℝ) < (Numerics.«pe» (Numerics.«pix» «a» «u»))))) ∧
  (∀ «a» : ℕ, «a» < (Numerics.«nS») → (∀ «c» : ℕ, «c» < … (the rest restates the numerics in Lean)
section
open Finset QM Real Numerics
noncomputable section
lemma gmi (n : ℕ) {p : ℝ} (hp : 0 < p) : ∫ x : ℝ, x^n*exp (-p*x^2) = gm n/√p^(n+1) := by
  have s := sqrt_pos.2 hp
  --> s : 0 < √p
  have h := Measure.integral_comp_mul_left (fun x : ℝ => x^n*exp (-x^2)) √p
  --> h : ∫ (x : ℝ), (√p * x) ^ n * rexp (-(√p * x) ^ 2) = |(√p)⁻¹| • ∫ (y : ℝ), y ^ n * rexp (-y ^ 2)
  have g : ∫ x : ℝ, x^n*exp (-x^2)=gm n := by rw [gm,← Gaussian.line_overlap (by norm_num)]; /-> ⊢ ∫ (x : ℝ), x ^ n * rexp (-x ^ 2) = ∫ (x : ℝ), Gaussian.line 1 0 n x * Gaussian.line 0 0 0 x -/ simp [Gaussian.line]
  simp only [g,mul_pow,sq_sqrt hp.le,mul_assoc,integral_const_mul,abs_inv,abs_of_pos s,smul_eq_mul] at h
  --> h : √p ^ n * ∫ (a : ℝ), a ^ n * rexp (-(p * a ^ 2)) = (√p)⁻¹ * gm n
  simp only [neg_mul]; apply mul_left_cancel₀ (pow_pos s n).ne'; rw [h]; field_simp; /-> ⊢ gm n * √p ^ (n + 1) = √p * gm n * √p ^ n -/ ring
lemma gint (n : ℕ) {p : ℝ} (hp : 0 < p) : Integrable fun x : ℝ => x^n*exp (-p*x^2) := by
  simpa [Gaussian.line] using Gaussian.integrable_line_mul (a := p) (b := 0) (A := 0) (B := 0) (i := n) (j := 0) (by simpa)
lemma gsh (m : ℕ) {p : ℝ} (hp : 0 < p) (P : ℝ) : ∫ x : ℝ, x^m*exp (-p*(x-P)^2) = ∑ k ∈ range (m+1), (P^k*m.choose k)*(gm (m-k)/√p^(m-k+1)) := by
  rw [← integral_add_left_eq_self _ P]; simp only [← gmi _ hp,← integral_const_mul]
  --> ⊢ ∫ (x : ℝ), (P + x) ^ m * rexp (-p * (P + x - P) ^ 2) ∂volume = ∑ x ∈ range (m + 1), ∫ (a : ℝ), P ^ x * ↑(m.choose x) * (a ^ (m - x) * rexp (-p * a ^ 2))
  rw [← integral_finsetSum _ fun k _ => (gint _ hp).const_mul _]; congr 1; ext x
  --> x : ℝ  ⊢ … = ∑ i ∈ range (m + 1), P ^ i * ↑(m.choose i) * (x ^ (m - i) * rexp (-p * x ^ 2))
  rw [add_sub_cancel_left,add_pow,sum_mul]; /-> ⊢ ∑ i ∈ range (m + 1), P ^ i * x ^ (m - i) * ↑(m.choose i) * rexp (-p * x ^ 2) = … -/ exact sc fun _ _ => by ring
lemma QM.Weight.integrable_mul {n} {V f : Config n → ℝ} (h : Weight V) (k : Rapid f) : Integrable fun x => V x*f x := by fun_prop
namespace T
lemma l2 (n m : ℕ) {p q t : ℝ} (hp : 0 < p) (hq : 0 < q) (ht : 0 ≤ t) : ∫ x : ℝ, ∫ y : ℝ, x^n*exp (-p*x^2)*(y^m*exp (-q*y^2))*exp (-t*(x-y)^2) = ∑ k ∈ range (m+1), tw n m k*((t/(q+t))^k/√(q+t)^(m-k+1)/√(p+q*t/(q+t))^(n+k+1)) := by
  have a : 0 < q+t := by positivity
  have b : 0 < p+q*t/(q+t) := by positivity
  have (x y : ℝ) : x^n*exp (-p*x^2)*(y^m*exp (-q*y^2))*exp (-t*(x-y)^2) = x^n*exp (-(p+q*t/(q+t))*x^2)*(y^m*exp (-(q+t)*(y-t/(q+t)*x)^2)) := by
    have : exp (-p*x^2)*exp (-q*y^2)*exp (-t*(x-y)^2)=exp (-(p+q*t/(q+t))*x^2)*exp (-(q+t)*(y-t/(q+t)*x)^2) := by simp only [← exp_add]; congr 1; field_simp; /-> ⊢ (-(p * x ^ 2) + -(q * y ^ 2) + -(t * (x - y) ^ 2)) * (q + t) = -(x ^ 2 * (p * (q + t) + q * t)) + -(y * (q + t) - x * t) ^ 2 -/ ring
    linear_combination x^n*y^m*this
  simp only [this,integral_const_mul,gsh _ a]
  --> ⊢ ∫ (x : ℝ), x ^ n * rexp (-(p + q * t / (q + t)) * x ^ 2) * ∑ k ∈ range (m + 1), (t / (q + t) * x) ^ k * ↑(m.choose k) * (gm (m - k) / √(q + t) ^ (m - k + 1)) = …
  generalize p+q*t/(q+t)=r at *; generalize t/(q+t)=s
  --> r : ℝ;  b : 0 < r;  this : ∀ (x y : ℝ), … = x ^ n * rexp (-r * x ^ 2) * …;  s : ℝ
  --> ⊢ ∫ (x : ℝ), x ^ n * rexp (-r * x ^ 2) * ∑ k ∈ range (m + 1), (s * x) ^ k * ↑(m.choose k) * … = ∑ k ∈ range (m + 1), tw n m k * (s ^ k / √(q + t) ^ (m - k + 1) / √r ^ (n + k + 1))
  trans ∫ x : ℝ, ∑ k ∈ range (m+1), (s^k*m.choose k*(gm (m-k)/√(q+t)^(m-k+1)))*(x^(n+k)*exp (-r*x^2))
  --> ⊢ … = ∫ (x : ℝ), ∑ k ∈ range (m + 1), s ^ k * ↑(m.choose k) * (gm (m - k) / √(q + t) ^ (m - k + 1)) * (x ^ (n + k) * rexp (-r * x ^ 2))
  · congr 1; ext x; rw [mul_sum]; /-> x : ℝ  ⊢ ∑ i ∈ range (m + 1), x ^ n * rexp (-r * x ^ 2) * ((s * x) ^ i * ↑(m.choose i) * (gm (m - i) / √(q + t) ^ (m - i + 1))) = … -/ exact sc fun _ _ => by ring
  --> ⊢ ∫ (x : ℝ), ∑ k ∈ range (m + 1), s ^ k * ↑(m.choose k) * … * (x ^ (n + k) * rexp (-r * x ^ 2)) = …
  rw [integral_finsetSum _ fun k _ => (gint _ b).const_mul _]; refine sc fun k _ => ?_
  --> k : ℕ;  x✝ : k < m + 1  ⊢ ∫ (a : ℝ), … * (a ^ (n + k) * rexp (-r * a ^ 2)) = …
  rw [integral_const_mul,gmi _ b,tw]; /-> ⊢ … * (gm (n + k) / √r ^ (n + k + 1)) = ↑(m.choose k) * gm (n + k) * gm (m - k) * … -/ ring
lemma l3 (A : Space) (n m : Fin 3 → ℕ) {p q t : ℝ} (hp : 0 < p) (hq : 0 < q) (ht : 0 ≤ t) (h : m 0+m 1+m 2 < 9) : ∫ x, ∫ y, gto p A n x*gto q A m y*exp (-t*‖x-y‖^2) = ∑ k ∈ range 9, TT (n 0) (n 1) (n 2) (m 0) (m 1) (m 2) k*((t/(q+t))^k/√(q+t)^(m 0+m 1+m 2-k+3)/√(p+q*t/(q+t))^(n 0+n 1+n 2+k+3)) := by
  trans ∫ x : Space, ∫ y : Space, ∏ k, (x k^n k*exp (-p*x k^2)*(y k^m k*exp (-q*y k^2))*exp (-t*(x k-y k)^2))
  --> ⊢ … = ∫ (x : Space) (y : Space), ∏ k, x.ofLp k ^ n k * rexp (-p * x.ofLp k ^ 2) * (y.ofLp k ^ m k * rexp (-q * y.ofLp k ^ 2)) * rexp (-t * (x.ofLp k - y.ofLp k) ^ 2)
  · rw [← integral_add_right_eq_self _ A]; congr 1; ext x; rw [← integral_add_right_eq_self _ A]; congr 1; ext y
    --> x y : Space  ⊢ gto p A n (x + A) * gto q A m (y + A) * rexp (-t * ‖x + A - (y + A)‖ ^ 2) = …
    simp only [gto,HermiteGaussian.exp_norm_sq,prod_mul_distrib]; /-> ⊢ ((∏ x_1, ((x + A).ofLp x_1 - A.ofLp x_1) ^ n x_1) * ∏ x_1, rexp (-p * (x + A - A).ofLp x_1 ^ 2)) * ((∏ x, ((y + A).ofLp x - A.ofLp x) ^ m x) * ∏ x, rexp (-q * (y + A - A).ofLp x ^ 2)) * ∏ x_1, rexp (-t * (x + A - (y + A)).ofLp x_1 ^ 2) = ((∏ x_1, x.ofLp x_1 ^ n x_1) * ∏ x_1, rexp (-p * x.ofLp x_1 ^ 2)) * ((∏ x, y.ofLp x ^ m x) * ∏ x, rexp (-q * y.ofLp x ^ 2)) * ∏ x_1, rexp (-t * (x.ofLp x_1 - y.ofLp x_1) ^ 2) -/ simp
  --> ⊢ ∫ (x : Space) (y : Space), ∏ k, x.ofLp k ^ n k * rexp (-p * x.ofLp k ^ 2) * (y.ofLp k ^ m k * rexp (-q * y.ofLp k ^ 2)) * rexp (-t * (x.ofLp k - y.ofLp k) ^ 2) = …
  simp only [fun x : Space => HermiteGaussian.integral_prod_coord fun k y => x k^n k*exp (-p*x k^2)*(y^m k*exp (-q*y^2))*exp (-t*(x k-y)^2)]
  --> ⊢ ∫ (x : Space), ∏ x_1, ∫ (x_2 : ℝ), x.ofLp x_1 ^ n x_1 * rexp (-p * x.ofLp x_1 ^ 2) * (x_2 ^ m x_1 * rexp (-q * x_2 ^ 2)) * rexp (-t * (x.ofLp x_1 - x_2) ^ 2) = …
  rw [HermiteGaussian.integral_prod_coord fun k x => ∫ y : ℝ, x^n k*exp (-p*x^2)*(y^m k*exp (-q*y^2))*exp (-t*(x-y)^2)]
  --> ⊢ ∏ k, ∫ (x : ℝ) (y : ℝ), x ^ n k * rexp (-p * x ^ 2) * (y ^ m k * rexp (-q * y ^ 2)) * rexp (-t * (x - y) ^ 2) = …
  simp only [l2 _ _ hp hq ht,Fin.prod_univ_three,TT]
  generalize √(p+q*t/(q+t))=r; generalize t/(q+t)=s; generalize √(q+t)=u
  --> r s u : ℝ  ⊢ (long)
  rw [mul_assoc]; simp only [sum_mul]; rw [sum_comm (s := range 9)]; refine sc fun a _ => ?_
  --> a : ℕ;  x✝ : a < m 0 + 1  ⊢ (long)
  rw [sum_comm (s := range 9),mul_sum]; refine sc fun b _ => ?_
  --> b : ℕ;  x✝ : b < m 1 + 1  ⊢ (long)
  rw [sum_comm (s := range 9),mul_sum,mul_sum]; refine sc fun c _ => ?_
  --> c : ℕ;  x✝ : c < m 2 + 1
  --> ⊢ tw (n 0) (m 0) a * (s ^ a / u ^ (m 0 - a + 1) / r ^ (n 0 + a + 1)) * (tw (n 1) (m 1) b * (s ^ b / u ^ (m 1 - b + 1) / r ^ (n 1 + b + 1)) * (tw (n 2) (m 2) c * (s ^ c / u ^ (m 2 - c + 1) / r ^ (n 2 + c + 1)))) = ∑ x ∈ range 9, (if a + b + c = x then tw (n 0) (m 0) a * (tw (n 1) (m 1) b * tw (n 2) (m 2) c) else 0) * (s ^ x / u ^ (m 0 + m 1 + m 2 - x + 3) / r ^ (n 0 + n 1 + n 2 + x + 3))
  simp only [ite_mul,zero_mul,sum_ite_eq,mem_range]
  --> ⊢ … = if a + b + c < 9 then … * (s ^ (a + b + c) / u ^ (m 0 + m 1 + m 2 - (a + b + c) + 3) / r ^ (n 0 + n 1 + n 2 + (a + b + c) + 3)) else 0
  rw [if_pos (by omega),show m 0+m 1+m 2-(a+b+c)=(m 0-a)+(m 1-b)+(m 2-c) by omega]; /-> ⊢ … = … * (s ^ (a + b + c) / u ^ (m 0 - a + (m 1 - b) + (m 2 - c) + 3) / …) -/ ring
def om (x : Space) : ℝ := ∑ j : Fin oJ, oc j*exp (-ot j*‖x‖^2)
lemma tg {t : ℝ} (h : 0 ≤ t) : Tempered fun x : Space => exp (-t*‖x‖^2) := by fun_prop (disch := assumption)
lemma cfg {f : Space → Space → ℝ} (h : Integrable fun y : Config 2 => f (y 0) (y 1)) : ∫ y : Config 2, f (y 0) (y 1) = ∫ x, ∫ y, f x y := by
  have m := volume_preserving_finTwoArrow Space
  exact (m.integral_comp' (fun p => f p.1 p.2)).trans (integral_prod _ ((m.integrable_comp_emb (MeasurableEquiv.measurableEmbedding _)).1 h))
lemma gmul (a b A n m x) : gto a A n x*gto b A m x=gto (a+b) A (n+m) x := by
  simp only [gto,Pi.add_apply,pow_add,prod_mul_distrib,neg_add,add_mul,exp_add]; ring
def fo (A : Space) (a x : ℕ) (y : Space) : ℝ := ∑ u ∈ range (pn a), dd a u*∑ t ∈ range (hn x), hc x t*gto (pe (pix a u)) A (fun k => hm x t k) y
variable (F : Om.Facts)
include F
lemma tfo (A) {a} (h : a < nS) (x) : Trial (fo A a x) := trS fun u hu => trS fun _ _ => trial_gto (F.2.1 a h u hu)
lemma tge (j : Fin oJ) : Slow fun y : Config 2 => exp (-ot j*‖y 0-y 1‖^2) := by
  have := F.1 _ j.2; /-> this : 0 ≤ ot ↑j -/ fun_prop (disch := assumption)
lemma wom : Weight fun y : Config 2 => om (y 0-y 1) := by
  unfold om; /-> ⊢ Weight fun y => ∑ j, oc ↑j * rexp (-ot ↑j * ‖y 0 - y 1‖ ^ 2) -/ exact Weight.sum _ fun j _ => ((tge F j).weight).const_mul _
lemma gom (A : Space) (n m : Fin 3 → ℕ) (P Q) (hp : 0 < ppe P) (hq : 0 < ppe Q) (h : ppl Q < 9) (en : n 0+n 1+n 2=ppl P) (em : m 0+m 1+m 2=ppl Q) : ∫ x, ∫ y, gto (ppe P) A n x*gto (ppe Q) A m y*om (x-y) = ∑ k ∈ range 9, TT (n 0) (n 1) (n 2) (m 0) (m 1) (m 2) k*Rad0 P k Q := by
  have r : Rapid fun y : Config 2 => gto (ppe P) A n (y 0)*gto (ppe Q) A m (y 1) := by have := trial_gto (A := A) (l := n) hp; have := trial_gto (A := A) (l := m) hq; /-> this✝ : Trial (gto (ppe P) A n);  this : Trial (gto (ppe Q) A m) -/ fun_prop (disch := assumption)
  have i (j) := ((tge F j).weight.integrable_mul r)
  --> i : ∀ (j : Fin oJ), Integrable (fun x => rexp (-ot ↑j * ‖x 0 - x 1‖ ^ 2) * (gto (ppe P) A n (x 0) * gto (ppe Q) A m (x 1))) volume
  have i0 := (wom F).integrable_mul r
  --> i0 : Integrable (fun x => om (x 0 - x 1) * (gto (ppe P) A n (x 0) * gto (ppe Q) A m (x 1))) volume
  simp only [mul_comm _ (gto _ _ _ _*_)] at i i0
  --> i : ∀ (j : Fin oJ), Integrable (fun x => gto (ppe P) A n (x 0) * gto (ppe Q) A m (x 1) * rexp (-ot ↑j * ‖x 0 - x 1‖ ^ 2)) volume
  --> i0 : Integrable (fun x => gto (ppe P) A n (x 0) * gto (ppe Q) A m (x 1) * om (x 0 - x 1)) volume
  rw [← cfg i0]; simp only [om,mul_sum,mul_left_comm _ (oc _)]
  --> ⊢ ∫ (y : Config 2), ∑ x, oc ↑x * (gto (ppe P) A n (y 0) * gto (ppe Q) A m (y 1) * rexp (-ot ↑x * ‖y 0 - y 1‖ ^ 2)) = …
  rw [integral_finsetSum _ fun j _ => (i j).const_mul _]
  --> ⊢ ∑ i, ∫ (a : Config 2), oc ↑i * (gto (ppe P) A n (a 0) * gto (ppe Q) A m (a 1) * rexp (-ot ↑i * ‖a 0 - a 1‖ ^ 2)) = …
  have (j : Fin oJ) := (cfg (f := fun x y => gto (ppe P) A n x*gto (ppe Q) A m y*exp (-ot j*‖x-y‖^2)) (i j)).trans (l3 A n m hp hq (F.1 _ j.2) (by omega))
  --> this : ∀ (j : Fin oJ), ∫ (y : Config 2), gto (ppe P) A n (y 0) * gto (ppe Q) A m (y 1) * rexp (-ot ↑j * ‖y 0 - y 1‖ ^ 2) = ∑ k ∈ range 9, TT (n 0) (n 1) (n 2) (m 0) (m 1) (m 2) k * ((ot ↑j / (ppe Q + ot ↑j)) ^ k / √(ppe Q + ot ↑j) ^ (m 0 + m 1 + m 2 - k + 3) / √(ppe P + ppe Q * ot ↑j / (ppe Q + ot ↑j)) ^ (n 0 + n 1 + n 2 + k + 3))
  simp only [integral_const_mul,this,mul_sum]; rw [sum_comm]; refine sc fun k _ => ?_
  --> k : ℕ;  x✝ : k < 9
  --> ⊢ ∑ x, oc ↑x * (… * ((ot ↑x / (ppe Q + ot ↑x)) ^ k / √(ppe Q + ot ↑x) ^ (m 0 + m 1 + m 2 - k + 3) / √(ppe P + ppe Q * ot ↑x / (ppe Q + ot ↑x)) ^ (n 0 + n 1 + n 2 + k + 3))) = TT (n 0) (n 1) (n 2) (m 0) (m 1) (m 2) k * Rad0 P k Q
  rw [Rad0]; split_ifs with c
  --> c : ppl Q < k
  --> ⊢ ∑ x, oc ↑x * (TT (n 0) (n 1) (n 2) (m 0) (m 1) (m 2) k * ((ot ↑x / (ppe Q + ot ↑x)) ^ k / √(ppe Q + ot ↑x) ^ (m 0 + m 1 + m 2 - k + 3) / √(ppe P + ppe Q * ot ↑x / (ppe Q + ot ↑x)) ^ (n 0 + n 1 + n 2 + k + 3))) = TT (n 0) (n 1) (n 2) (m 0) (m 1) (m 2) k * 0
  · rw [show TT (n 0) (n 1) (n 2) (m 0) (m 1) (m 2) k=0 from s0 fun _ _ => s0 fun _ _ => s0 fun _ _ => if_neg (by omega)]; /-> ⊢ ∑ x, oc ↑x * (0 * …) = 0 * 0 -/ simp
  --> c : ¬ppl Q < k  ⊢ … = … * ∑ j ∈ range oJ, RB Q j k / √(ppe P + RS Q j) ^ (ppl P + k + 3)
  rw [sum_range,mul_sum,en,em]; refine sum_congr rfl fun j _ => ?_
  --> j : Fin oJ;  x✝ : j ∈ univ
  --> ⊢ oc ↑j * (… * ((ot ↑j / (ppe Q + ot ↑j)) ^ k / √(ppe Q + ot ↑j) ^ (ppl Q - k + 3) / √(ppe P + ppe Q * ot ↑j / (ppe Q + ot ↑j)) ^ (ppl P + k + 3))) = … * (RB Q (↑j) k / √(ppe P + RS Q ↑j) ^ (ppl P + k + 3))
  simp only [RB,RS,div_eq_mul_inv]; /-> ⊢ oc ↑j * (… * ((ot ↑j * (ppe Q + ot ↑j)⁻¹) ^ k * (√(ppe Q + ot ↑j) ^ (ppl Q - k + 3))⁻¹ * (√(ppe P + ppe Q * ot ↑j * (ppe Q + ot ↑j)⁻¹) ^ (ppl P + k + 3))⁻¹)) = … * (oc ↑j * ((ot ↑j * (ppe Q + ot ↑j)⁻¹) ^ k * (√(ppe Q + ot ↑j) ^ (ppl Q - k + 3))⁻¹) * (√(ppe P + ppe Q * ot ↑j * (ppe Q + ot ↑j)⁻¹) ^ (ppl P + k + 3))⁻¹) -/ ac_rfl
theorem omint (A) {a b c d x y z w} (ha : a < nS) (hb : b < nS) (hc' : c < nS) (hd : d < nS) (hx : x < 25 ∧ al x=sl a) (hy : y < 25 ∧ al y=sl b) (hz : z < 25 ∧ al z=sl c) (hw : w < 25 ∧ al w=sl d) :
  ∫ u : Config 2, om (u 0-u 1)*((fo A a x (u 0)*fo A b y (u 1))*(fo A c z (u 0)*fo A d w (u 1))) = ∑ k ∈ range 9, Ang x y z w k*Rad b d k a c := by
  have ex (a c x z) (ha : a < nS) (h : c < nS) (u) : fo A a x u*fo A c z u=∑ i ∈ (range (pn a)×ˢrange (pn c))×ˢ(range (hn x)×ˢrange (hn z)), (dd a i.1.1*dd c i.1.2*(hc x i.2.1*hc z i.2.2))*gto (ppe (PPi (pix a i.1.1) (pix c i.1.2))) A ((fun k : Fin 3 => hm x i.2.1 k)+fun k : Fin 3 => hm z i.2.2 k) u := by
    simp only [sum_product,fo]; rw [sum_mul_sum]; refine sc fun i hi => sc fun j hj => ?_
    --> i : ℕ;  hi : i < pn a;  j : ℕ;  hj : j < pn c
    --> ⊢ (dd a i * ∑ t ∈ range (hn x), hc x t * gto (pe (pix a i)) A (fun k => hm x t ↑k) u) * (dd c j * ∑ t ∈ range (hn z), hc z t * gto (pe (pix c j)) A (fun k => hm z t ↑k) u) = ∑ x_1 ∈ range (hn x), ∑ x_2 ∈ range (hn z), dd a i * dd c j * (hc x x_1 * hc z x_2) * gto (ppe (PPi (pix a i) (pix c j))) A ((fun k => hm x x_1 ↑k) + fun k => hm z x_2 ↑k) u
    rw [mul_sum,mul_sum,sum_mul_sum]; refine sc fun _ _ => sc fun _ _ => ?_
    --> hx : x✝⁴ < 25 ∧ al x✝⁴ = sl a✝;  x✝² : x✝³ < hn x;  x✝ : x✝¹ < hn z
    --> ⊢ dd a i * (hc x x✝³ * gto (pe (pix a i)) A (fun k => hm x x✝³ ↑k) u) * (dd c j * (hc z x✝¹ * gto (pe (pix c j)) A (fun k => hm z x✝¹ ↑k) u)) = dd a i * dd c j * (hc x x✝³ * hc z x✝¹) * gto (ppe (PPi (pix a i) (pix c j))) A ((fun k => hm x x✝³ ↑k) + fun k => hm z x✝¹ ↑k) u
    rw [(F.2.2.1 a ha c h i hi j hj).1,← gmul]; /-> ⊢ … = … * (gto (pe (pix a i)) A (fun k => hm x x✝³ ↑k) u * gto (pe (pix c j)) A (fun k => hm z x✝¹ ↑k) u) -/ ring
  have pp {a c x z} (ha : a < nS) (h : c < nS) (hx : x < 25 ∧ al x=sl a) (hz : z < 25 ∧ al z=sl c) (i) (hi : i ∈ (range (pn a)×ˢrange (pn c))×ˢ(range (hn x)×ˢrange (hn z))) : 0 < ppe (PPi (pix a i.1.1) (pix c i.1.2)) ∧ ppl (PPi (pix a i.1.1) (pix c i.1.2)) < 9 ∧ (hm x i.2.1 0+hm z i.2.2 0)+(hm x i.2.1 1+hm z i.2.2 1)+(hm x i.2.1 2+hm z i.2.2 2)=ppl (PPi (pix a i.1.1) (pix c i.1.2)) := by
    simp only [mem_product,mem_range] at hi
    --> hi : (i.1.1 < pn a ∧ i.1.2 < pn c) ∧ i.2.1 < hn x ∧ i.2.2 < hn z
    obtain ⟨e,f⟩ := F.2.2.1 a ha c h _ hi.1.1 _ hi.1.2
    --> e : ppe (PPi (pix a i.1.1) (pix c i.1.2)) = pe (pix a i.1.1) + pe (pix c i.1.2)
    --> f : ppl (PPi (pix a i.1.1) (pix c i.1.2)) = sl a + sl c
    obtain ⟨_,g⟩ := F.2.2.2.1 x hx.1; obtain ⟨_,k⟩ := F.2.2.2.1 z hz.1
    --> left✝¹ : al x < 5;  g : ∀ t < hn x, hm x t 0 + hm x t 1 + hm x t 2 = al x;  left✝ : al z < 5
    --> k : ∀ t < hn z, hm z t 0 + hm z t 1 + hm z t 2 = al z
    have := g _ hi.2.1; have := k _ hi.2.2
    --> this✝ : hm x i.2.1 0 + hm x i.2.1 1 + hm x i.2.1 2 = al x
    --> this : hm z i.2.2 0 + hm z i.2.2 1 + hm z i.2.2 2 = al z
    exact ⟨e ▸ add_pos (F.2.1 a ha _ hi.1.1) (F.2.1 c h _ hi.1.2),by omega,by omega⟩
  have := tfo F A ha x; have := tfo F A hb y; have := tfo F A hc' z; have := tfo F A hd w
  --> this✝² : Trial (fo A a x);  this✝¹ : Trial (fo A b y);  this✝ : Trial (fo A c z)
  --> this : Trial (fo A d w)
  rw [cfg (f := fun u v => om (u-v)*((fo A a x u*fo A b y v)*(fo A c z u*fo A d w v))) ((wom F).integrable_mul (by fun_prop))]
  --> ⊢ ∫ (x_1 : Space) (y_1 : Space), om (x_1 - y_1) * (fo A a x x_1 * fo A b y y_1 * (fo A c z x_1 * fo A d w y_1)) = …
  trans ∫ u, ∫ v, (fo A a x u*fo A c z u)*(fo A b y v*fo A d w v)*om (u-v)
  --> ⊢ … = ∫ (u : Space) (v : Space), fo A a x u * fo A c z u * (fo A b y v * fo A d w v) * om (u - v)
  · congr! 4; /-> ⊢ om (x✝¹ - x✝) * (fo A a x x✝¹ * fo A b y x✝ * (fo A c z x✝¹ * fo A d w x✝)) = fo A a x x✝¹ * fo A c z x✝¹ * (fo A b y x✝ * fo A d w x✝) * om (x✝¹ - x✝) -/ ring
  --> ⊢ ∫ (u : Space) (v : Space), fo A a x u * fo A c z u * (fo A b y v * fo A d w v) * om (u - v) = …
  simp only [ex a c _ _ ha hc',ex b d _ _ hb hd]
  rw [interaction_sum_sum (K := om) (Weight.sum _ fun j _ => (tg (F.1 _ j.2)).weight.const_mul _) _ _ _ _ (fun i hi => rapid_gto (pp ha hc' hx hz i hi).1) (fun i hi => rapid_gto (pp hb hd hy hw i hi).1)]
  rw [sum_congr rfl fun i hi => congrArg _ (sum_congr rfl fun j hj => congrArg _ (gom F A _ _ _ _ (pp ha hc' hx hz i hi).1 (pp hb hd hy hw j hj).1 (pp hb hd hy hw j hj).2.1 (pp ha hc' hx hz i hi).2.2 (pp hb hd hy hw j hj).2.2))]
  simp only [mul_sum]; rw [sum_congr rfl fun _ _ => sum_comm,sum_comm]; refine sc fun k _ => ?_
  --> k : ℕ;  x✝ : k < 9  ⊢ (long)
  simp only [sum_product]; rw [Rad]; simp only [mul_sum]; refine sc fun _ _ => sc fun _ _ => ?_
  --> x✝² : x✝³ < pn a;  x✝ : x✝¹ < pn c  ⊢ (long)
  simp only [Ang,sum_mul]; refine sc fun _ _ => sc fun _ _ => ?_
  --> x✝⁶ : x✝⁷ < pn a;  x✝⁴ : x✝⁵ < pn c;  x✝² : x✝³ < hn x;  x✝ : x✝¹ < hn z  ⊢ (long)
  simp only [Rad1,mul_sum,sum_mul]; refine sc fun _ _ => sc fun _ _ => sc fun _ _ => sc fun _ _ => ?_
  --> x✝¹⁴ : x✝¹⁵ < pn a;  x✝¹² : x✝¹³ < pn c;  x✝¹⁰ : x✝¹¹ < hn x;  x✝⁸ : x✝⁹ < hn z;  x✝⁶ : x✝⁷ < pn b
  --> x✝⁴ : x✝⁵ < pn d;  x✝² : x✝³ < hn y;  x✝ : x✝¹ < hn w  ⊢ (long)
  simp only [Pi.add_apply,Fin.val_zero,Fin.val_one,Fin.val_two]; ring
end T
end
end

-- Module Dq
section
open Finset QM Real Numerics
noncomputable section
namespace T
def S4 (M : ℕ) (f : ℕ → ℕ → ℕ → ℕ → ℝ) : ℝ := ∑ p ∈ range M, ∑ q ∈ range M, ∑ r ∈ range M, ∑ s ∈ range M, f p q r s
lemma S4c {M f g} (h : ∀ p < M, ∀ q < M, ∀ r < M, ∀ s < M, f p q r s=g p q r s) : S4 M f=S4 M g := sc fun p a => sc fun q b => sc fun r c => sc fun s d => h p a q b r c s d
lemma S4a (M f g) : S4 M f+S4 M g=S4 M fun p q r s => f p q r s+g p q r s := by simp only [S4,sum_add_distrib]
lemma S4m (M f) (c : ℝ) : c*S4 M f=S4 M fun p q r s => c*f p q r s := by simp only [S4,mul_sum]
lemma x1 (M f) : S4 M f=S4 M fun p q r s => f q p r s := sum_comm
lemma x2 (M f) : S4 M f=S4 M fun p q r s => f p r q s := sc fun _ _ => sum_comm
lemma x3 (M f) : S4 M f=S4 M fun p q r s => f p q s r := sc fun _ _ => sc fun _ _ => sum_comm
def Pos (M : ℕ) (X : ℕ → ℕ → ℕ → ℕ → ℝ) := ∀ u : ℕ → ℕ → Fock, 0 ≤ S4 M fun p q r s => X p q r s*inner ℝ (u p q) (u r s)
variable {cn : ℕ → ℕ} (m : SpinOrbitals (·%2) cn)
def ix (p s : ℕ) := 2*p+s
def GG (p q r s : ℕ) : ℝ := ∑ a ∈ range 2, ∑ b ∈ range 2, m.Γ (ix p a) (ix q b) (ix r a) (ix s b)
def gg (p q : ℕ) : ℝ := ∑ a ∈ range 2, m.γ (ix p a) (ix q a)
open SpinOrbitals
lemma d0 (p q a) : δ (ix p a) (ix q a)=δ p q := by simp [δ,ix]
lemma d1 (p q) : δ (ix p 0) (ix q 1)=0 := if_neg (by unfold ix; omega)
lemma d2 (p q) : δ (ix p 1) (ix q 0)=0 := if_neg (by unfold ix; omega)
lemma r2 (f : ℕ → ℝ) : ∑ a ∈ range 2, f a=f 0+f 1 := by simp [sum_range_succ]
lemma Gb (p q r s) : |GG m p q r s|≤4 := by
  have a (p v) : inner ℝ (m.a p v) (m.a p v) ≤ inner ℝ v v := by
    have := m.inner_c p p v v; rw [δ,if_pos rfl] at this; /-> this : inner ℝ ((m.c p) v) ((m.c p) v) = 1 * inner ℝ v v - inner ℝ ((m.a p) v) ((m.a p) v) -/ linarith [real_inner_self_nonneg (x := m.c p v)]
  have b (p q) : ‖m.a q (m.a p m.Ψ)‖≤1 := by
    have := ((a q _).trans (a p _)).trans m.normal.le; rw [real_inner_self_eq_norm_sq] at this; /-> this : ‖(m.a q) ((m.a p) m.Ψ)‖ ^ 2 ≤ 1 -/ nlinarith
  have c (p q r s) : |m.Γ p q r s|≤1 := (abs_real_inner_le_norm _ _).trans (mul_le_one₀ (b ..) (norm_nonneg _) (b ..))
  refine (abs_sum_le_sum_abs _ _).trans ((sle fun _ _ => (abs_sum_le_sum_abs _ _).trans (sle fun _ _ => c ..)).trans (by norm_num))
theorem dqg {M : ℕ} {S T Q P Y : ℕ → ℕ → ℕ → ℕ → ℝ} (g Sg : ℕ → ℕ → ℝ) {e : ℝ} (hS : Pos M S) (hT : Pos M T) (hQ : Pos M Q) (hP : Pos M P)
  (hg : ∀ p q, Sg p q=∑ r ∈ range M, ∑ s ∈ range M, g r s*(S p q r s+S r s p q))
  (hZ : ∀ p < M, ∀ q < M, ∀ r < M, ∀ s < M, |Y p q r s+Y q p s r+(T p r s q-S p r s q)+(T q s r p-S q s r p)+2*T p s r q+2*T q r s p|≤e) :
  -(∑ p ∈ range M, ∑ q ∈ range M, (g p q*Sg p q/2+4*Q p q p q-2*Q p q q p))-M^4*(2*e)+∑ p ∈ range M, ∑ q ∈ range M, (Sg p q-∑ r ∈ range M, (S p r q r+3*T p r q r-2*Q r p r q-2*Q p r q r+Q r p q r+Q p r r q))*gg m p q ≤ S4 M fun p q r s => (P p q r s+Q p q r s+Y p q r s)*GG m p q r s := by
  have sr := m.Γ_swap_right; have sl := m.Γ_swap_left
  --> sr : ∀ (p q r s : ℕ), m.Γ p q r s = -m.Γ p q s r;  sl : ∀ (p q r s : ℕ), m.Γ p q r s = -m.Γ q p r s
  have p : 0 ≤ S4 M fun p q r s => P p q r s*GG m p q r s := by
    have h (a b) := hP fun p q => m.a (ix q b) (m.a (ix p a) m.Ψ)
    --> h : ∀ (a b : ℕ), 0 ≤ S4 M fun p q r s => P p q r s * inner ℝ ((m.a (ix q b)) ((m.a (ix p a)) m.Ψ)) ((m.a (ix s b)) ((m.a (ix r a)) m.Ψ))
    simpa only [S4a,GG,r2,mul_add,Γ] using add_nonneg (add_nonneg (h 0 0) (h 0 1)) (add_nonneg (h 1 0) (h 1 1))
  have q : 0 ≤ S4 M fun p q r s => Q p q r s*GG m p q r s+Q p q r s*(4*δ p r*δ q s-2*δ p s*δ q r)+Q p q r s*(-2*δ p r*gg m q s+δ p s*gg m q r)+Q p q r s*(-2*δ q s*gg m p r+δ q r*gg m p s) := by
    have h (a b) := hQ fun p q => m.c (ix p a) (m.c (ix q b) m.Ψ)
    --> h : ∀ (a b : ℕ), 0 ≤ S4 M fun p q r s => Q p q r s * inner ℝ ((m.c (ix p a)) ((m.c (ix q b)) m.Ψ)) ((m.c (ix r a)) ((m.c (ix s b)) m.Ψ))
    refine (add_nonneg (add_nonneg (h 0 0) (h 0 1)) (add_nonneg (h 1 0) (h 1 1))).trans_eq ?_
    simp only [S4a]; refine S4c fun p _ q _ r _ s _ => ?_
    --> p : ℕ;  x✝³ : p < M;  q : ℕ;  x✝² : q < M;  r : ℕ;  x✝¹ : r < M;  s : ℕ;  x✝ : s < M
    --> ⊢ Q p q r s * inner ℝ ((m.c (ix p 0)) ((m.c (ix q 0)) m.Ψ)) ((m.c (ix r 0)) ((m.c (ix s 0)) m.Ψ)) + Q p q r s * inner ℝ ((m.c (ix p 0)) ((m.c (ix q 1)) m.Ψ)) ((m.c (ix r 0)) ((m.c (ix s 1)) m.Ψ)) + (Q p q r s * inner ℝ ((m.c (ix p 1)) ((m.c (ix q 0)) m.Ψ)) ((m.c (ix r 1)) ((m.c (ix s 0)) m.Ψ)) + Q p q r s * inner ℝ ((m.c (ix p 1)) ((m.c (ix q 1)) m.Ψ)) ((m.c (ix r 1)) ((m.c (ix s 1)) m.Ψ))) = …
    simp only [m.Q,GG,gg,r2,d0,d1,d2,m.Γ_comm (ix r _),m.γ_comm (ix r _),m.γ_comm (ix s _)]; ring
  let E := fun a b p q => m.c (ix q b) (m.a (ix p a) m.Ψ)
  have s : 0 ≤ S4 M fun p q r s => S p q r s*GG m p s q r+S p q r s*(δ q s*gg m p r)+S p q r s*g r s*(g p q/2-gg m p q)+S p q r s*g p q*(g r s/2-gg m r s) := by
    refine (hS fun p q => E 0 0 p q+E 1 1 p q-g p q•m.Ψ).trans_eq (S4c fun p _ q _ r _ s _ => ?_)
    --> p : ℕ;  x✝³ : p < M;  q : ℕ;  x✝² : q < M;  r : ℕ;  x✝¹ : r < M;  s : ℕ;  x✝ : s < M
    --> ⊢ S p q r s * inner ℝ (E 0 0 p q + E 1 1 p q - g p q • m.Ψ) (E 0 0 r s + E 1 1 r s - g r s • m.Ψ) = …
    have a (p q) : inner ℝ (m.c q (m.a p m.Ψ)) m.Ψ=m.γ p q := m.adjoint ..
    have b (p q) := (real_inner_comm _ _).trans (a p q)
    --> b : ∀ (p q : ℕ), inner ℝ m.Ψ ((m.c q) ((m.a p) m.Ψ)) = m.γ p q
    simp only [E,inner_add_left,inner_add_right,inner_sub_left,inner_sub_right,real_inner_smul_left,real_inner_smul_right,m.G,a,b,m.normal,GG,gg,r2,d0,d1,d2,sr _ _ (ix r _)]; ring
  have t : 0 ≤ S4 M fun p q r s => -T p q r s*GG m p s q r+ -2*T p q r s*GG m p s r q+3*T p q r s*(δ q s*gg m p r) := by
    refine (add_nonneg (hT fun p q => E 0 0 p q-E 1 1 p q) (mul_nonneg zero_le_two (add_nonneg (hT (E 0 1)) (hT (E 1 0))))).trans_eq ?_
    --> ⊢ (S4 M fun p q r s => T p q r s * inner ℝ (E 0 0 p q - E 1 1 p q) (E 0 0 r s - E 1 1 r s)) + 2 * ((S4 M fun p q r s => T p q r s * inner ℝ (E 0 1 p q) (E 0 1 r s)) + S4 M fun p q r s => T p q r s * inner ℝ (E 1 0 p q) (E 1 0 r s)) = …
    simp only [S4a,S4m]; refine S4c fun p _ q _ r _ s _ => ?_
    --> p : ℕ;  x✝³ : p < M;  q : ℕ;  x✝² : q < M;  r : ℕ;  x✝¹ : r < M;  s : ℕ;  x✝ : s < M
    --> ⊢ T p q r s * inner ℝ (E 0 0 p q - E 1 1 p q) (E 0 0 r s - E 1 1 r s) + 2 * (T p q r s * inner ℝ (E 0 1 p q) (E 0 1 r s) + T p q r s * inner ℝ (E 1 0 p q) (E 1 0 r s)) = -T p q r s * GG m p s q r + -2 * T p q r s * GG m p s r q + 3 * T p q r s * (δ q s * gg m p r)
    simp only [E,inner_sub_left,inner_sub_right,m.G,GG,gg,r2,d0,d1,d2,sr _ _ (ix r _)]; ring
  simp only [← S4a] at q s t
  --> q : 0 ≤ (((S4 M fun p q r s => Q p q r s * GG m p q r s) + S4 M fun p q r s => …) + S4 M fun p q r s => …) + S4 M fun p q r s => …
  --> s : 0 ≤ (((S4 M fun p q r s => S p q r s * GG m p s q r) + S4 M fun p q r s => S p q r s * (δ q s * gg m p r)) + S4 M fun p q r s => …) + S4 M fun p q r s => …
  --> t : 0 ≤ ((S4 M fun p q r s => -T p q r s * GG m p s q r) + S4 M fun p q r s => -2 * T p q r s * GG m p s r q) + S4 M fun p q r s => 3 * T p q r s * (δ q s * gg m p r)
  let Z := fun p q r s => Y p q r s+(T p r s q-S p r s q)+2*T p s r q
  have z : M^4*(-(e*4)) ≤ (S4 M fun p q r s => Z p q r s*GG m p q r s)+S4 M fun p q r s => Z p q r s*GG m p q r s := by
    nth_rw 2 [x1]; nth_rw 2 [x3]; rw [S4a]
    --> ⊢ ↑M ^ 4 * -(e * 4) ≤ S4 M fun p q r s => Z p q r s * GG m p q r s + Z q p s r * GG m q p s r
    trans S4 M fun _ _ _ _ => -(e*4)
    --> ⊢ ↑M ^ 4 * -(e * 4) ≤ S4 M fun x x_1 x_2 x_3 => -(e * 4)
    · simp [S4]; /-> ⊢ ↑M * (↑M * (↑M * (↑M * (e * 4)))) ≤ ↑M ^ 4 * (e * 4) -/ linarith
    --> ⊢ (S4 M fun x x_1 x_2 x_3 => -(e * 4)) ≤ S4 M fun p q r s => Z p q r s * GG m p q r s + Z q p s r * GG m q p s r
    refine sle fun p a => sle fun q b => sle fun r c => sle fun s d => ?_
    --> p : ℕ;  a : p < M;  q : ℕ;  b : q < M;  r : ℕ;  c : r < M;  s : ℕ;  d : s < M
    --> ⊢ (fun x x_1 x_2 x_3 => -(e * 4)) p q r s ≤ (fun p q r s => …) p q r s
    have k := hZ p a q b r c s d
    --> k : |Y p q r s + Y q p s r + (T p r s q - S p r s q) + (T q s r p - S q s r p) + 2 * T p s r q + 2 * T q r s p| ≤ e
    have := mul_le_mul k (Gb m p q r s) (abs_nonneg _) ((abs_nonneg _).trans k)
    --> this : |Y p q r s + Y q p s r + (T p r s q - S p r s q) + (T q s r p - S q s r p) + 2 * T p s r q + 2 * T q r s p| * |GG m p q r s| ≤ e * 4
    rw [← abs_mul] at this
    --> this : |(… + 2 * T q r s p) * GG m p q r s| ≤ e * 4
    have e : GG m q p s r=GG m p q r s := by simp only [GG,r2,sl (ix q _),sr _ _ (ix s _)]; /-> ⊢ - -m.Γ (ix p 0) (ix q 0) (ix r 0) (ix s 0) + - -m.Γ (ix p 1) (ix q 0) (ix r 1) (ix s 0) + (- -m.Γ (ix p 0) (ix q 1) (ix r 0) (ix s 1) + - -m.Γ (ix p 1) (ix q 1) (ix r 1) (ix s 1)) = m.Γ (ix p 0) (ix q 0) (ix r 0) (ix s 0) + m.Γ (ix p 0) (ix q 1) (ix r 0) (ix s 1) + (m.Γ (ix p 1) (ix q 0) (ix r 1) (ix s 0) + m.Γ (ix p 1) (ix q 1) (ix r 1) (ix s 1)) -/ ring
    --> ⊢ (fun x x_1 x_2 x_3 => -(e✝ * 4)) p q r s ≤ …
    simp only [e,Z]; /-> ⊢ -(e✝ * 4) ≤ (Y p q r s + (T p r s q - S p r s q) + 2 * T p s r q) * GG m p q r s + (Y q p s r + (T q s r p - S q s r p) + 2 * T q r s p) * GG m p q r s -/ linarith only [(abs_le.1 this).1]
  have e1 : (S4 M fun p q r s => (P p q r s+Q p q r s+Y p q r s)*GG m p q r s) = (S4 M fun p q r s => Z p q r s*GG m p q r s)+(S4 M fun p q r s => P p q r s*GG m p q r s)+(S4 M fun p q r s => Q p q r s*GG m p q r s)+((S4 M fun p q r s => S p q r s*GG m p s q r)+(S4 M fun p q r s => -T p q r s*GG m p s q r))+(S4 M fun p q r s => -2*T p q r s*GG m p s r q) := by
    rw [S4a M fun p q r s => S p q r s*GG m p s q r,(x3 M fun p q r s => S p q r s*_+_).trans (x2 ..),((x3 M fun p q r s => -2*T p q r s*_).trans (x2 ..)).trans (x3 ..)]
    --> ⊢ … = (… + S4 M fun p q r s => S p r s q * GG m p q r s + -T p r s q * GG m p q r s) + S4 M fun p q r s => -2 * T p s r q * GG m p q r s
    simp only [S4a,Z]; /-> ⊢ … = S4 M fun p q r s => (Y p q r s + (T p r s q - S p r s q) + 2 * T p s r q) * GG m p q r s + P p q r s * GG m p q r s + Q p q r s * GG m p q r s + (S p r s q * GG m p q r s + -T p r s q * GG m p q r s) + -2 * T p s r q * GG m p q r s -/ exact S4c (by intros; /-> a✝³ : p✝ < M;  a✝² : q✝ < M;  a✝¹ : r✝ < M;  a✝ : s✝ < M  ⊢ (P p✝ q✝ r✝ s✝ + Q p✝ q✝ r✝ s✝ + Y p✝ q✝ r✝ s✝) * GG m p✝ q✝ r✝ s✝ = (Y p✝ q✝ r✝ s✝ + (T p✝ r✝ s✝ q✝ - S p✝ r✝ s✝ q✝) + 2 * T p✝ s✝ r✝ q✝) * GG m p✝ q✝ r✝ s✝ + P p✝ q✝ r✝ s✝ * GG m p✝ q✝ r✝ s✝ + Q p✝ q✝ r✝ s✝ * GG m p✝ q✝ r✝ s✝ + (S p✝ r✝ s✝ q✝ * GG m p✝ q✝ r✝ s✝ + -T p✝ r✝ s✝ q✝ * GG m p✝ q✝ r✝ s✝) + -2 * T p✝ s✝ r✝ q✝ * GG m p✝ q✝ r✝ s✝ -/ ring)
  have e2 : (S4 M fun p q r s => S p q r s*g r s*(g p q/2-gg m p q))+(S4 M fun p q r s => S p q r s*g p q*(g r s/2-gg m r s))=∑ p ∈ range M, ∑ q ∈ range M, Sg p q*(g p q/2-gg m p q) := by
    unfold S4; nth_rw 2 [c4]; simp only [hg,sum_mul,← sum_add_distrib]; /-> ⊢ ∑ x ∈ range M, ∑ x_1 ∈ range M, ∑ x_2 ∈ range M, ∑ x_3 ∈ range M, (S x x_1 x_2 x_3 * g x_2 x_3 * (g x x_1 / 2 - gg m x x_1) + S x_2 x_3 x x_1 * g x_2 x_3 * (g x x_1 / 2 - gg m x x_1)) = ∑ x ∈ range M, ∑ x_1 ∈ range M, ∑ x_2 ∈ range M, ∑ i ∈ range M, g x_2 i * (S x x_1 x_2 i + S x_2 i x x_1) * (g x x_1 / 2 - gg m x x_1) -/ exact S4c (by intros; /-> a✝³ : p✝ < M;  a✝² : q✝ < M;  a✝¹ : r✝ < M;  a✝ : s✝ < M  ⊢ S p✝ q✝ r✝ s✝ * g r✝ s✝ * (g p✝ q✝ / 2 - gg m p✝ q✝) + S r✝ s✝ p✝ q✝ * g r✝ s✝ * (g p✝ q✝ / 2 - gg m p✝ q✝) = g r✝ s✝ * (S p✝ q✝ r✝ s✝ + S r✝ s✝ p✝ q✝) * (g p✝ q✝ / 2 - gg m p✝ q✝) -/ ring)
  have e3 : (S4 M fun p q r s => Q p q r s*(4*δ p r*δ q s-2*δ p s*δ q r))=∑ p ∈ range M, ∑ q ∈ range M, (4*Q p q p q-2*Q p q q p) := by
    refine sc fun p a => sc fun q b => ?_; simp [δ,mul_sub,a,b]; /-> p : ℕ;  a : p < M;  q : ℕ;  b : q < M  ⊢ Q p q p q * 4 - Q p q q p * 2 = 4 * Q p q p q - 2 * Q p q q p -/ ring
  have e4 : (S4 M fun p q r s => Q p q r s*(-2*δ p r*gg m q s+δ p s*gg m q r))+(S4 M fun p q r s => Q p q r s*(-2*δ q s*gg m p r+δ q r*gg m p s))+(S4 M fun p q r s => S p q r s*(δ q s*gg m p r))+(S4 M fun p q r s => 3*T p q r s*(δ q s*gg m p r))=∑ p ∈ range M, ∑ q ∈ range M, (∑ r ∈ range M, (S p r q r+3*T p r q r-2*Q r p r q-2*Q p r q r+Q r p q r+Q p r r q))*gg m p q := by
    rw [x1]; simp only [S4a,sum_mul]; refine sc fun p a => Eq.trans (sc fun q b => ?_) sum_comm
    --> p : ℕ;  a : p < M;  q : ℕ;  b : q < M
    --> ⊢ ∑ r ∈ range M, ∑ s ∈ range M, (fun p q r s => Q q p r s * (-2 * δ q r * gg m p s + δ q s * gg m p r) + … + S p q r s * (δ q s * gg m p r) + 3 * T p q r s * (δ q s * gg m p r)) p q r s = ∑ y ∈ range M, (S p q y q + 3 * T p q y q - 2 * Q q p q y - 2 * Q p q y q + Q q p y q + Q p q q y) * gg m p y
    simp only [δ,mul_add,sum_add_distrib,mul_ite,ite_mul,mul_zero,zero_mul,sum_ite_irrel,sum_const_zero,sum_ite_eq,mem_range,b,if_true]
    --> ⊢ ∑ x ∈ range M, Q q p q x * (-2 * 1 * gg m p x) + ∑ x ∈ range M, Q q p x q * (1 * gg m p x) + (∑ x ∈ range M, Q p q x q * (-2 * 1 * gg m p x) + ∑ x ∈ range M, Q p q q x * (1 * gg m p x)) + ∑ x ∈ range M, S p q x q * (1 * gg m p x) + ∑ x ∈ range M, 3 * T p q x q * (1 * gg m p x) = …
    simp only [← sum_add_distrib]; /-> ⊢ ∑ x ∈ range M, (Q q p q x * (-2 * 1 * gg m p x) + Q q p x q * (1 * gg m p x) + (Q p q x q * (-2 * 1 * gg m p x) + Q p q q x * (1 * gg m p x)) + S p q x q * (1 * gg m p x) + 3 * T p q x q * (1 * gg m p x)) = … -/ exact sc fun _ _ => by ring
  have e5 (X : ℕ → ℕ → ℝ) : -(∑ p ∈ range M, ∑ q ∈ range M, (g p q*Sg p q/2+4*Q p q p q-2*Q p q q p))+∑ p ∈ range M, ∑ q ∈ range M, (Sg p q-X p q)*gg m p q+∑ p ∈ range M, ∑ q ∈ range M, Sg p q*(g p q/2-gg m p q)+∑ p ∈ range M, ∑ q ∈ range M, (4*Q p q p q-2*Q p q q p)+∑ p ∈ range M, ∑ q ∈ range M, X p q*gg m p q=0 := by
    simp only [← sum_neg_distrib,← sum_add_distrib]; /-> ⊢ ∑ x ∈ range M, ∑ x_1 ∈ range M, (-(g x x_1 * Sg x x_1 / 2 + 4 * Q x x_1 x x_1 - 2 * Q x x_1 x_1 x) + (Sg x x_1 - X x x_1) * gg m x x_1 + Sg x x_1 * (g x x_1 / 2 - gg m x x_1) + (4 * Q x x_1 x x_1 - 2 * Q x x_1 x_1 x) + X x x_1 * gg m x x_1) = 0 -/ exact s0 fun _ _ => s0 fun _ _ => by ring
  linarith only [p,q,s,t,z,e1,e2,e3,e4,e5 fun p q => ∑ r ∈ range M, (S p r q r+3*T p r q r-2*Q r p r q-2*Q p r q r+Q r p q r+Q p r r q)]
lemma smix {ι κ : Type} (I : Finset ι) (J : Finset κ) (e : ι → κ → ℝ) (X : ι → ι → ℝ) (G : κ → κ → ℝ) :
  ∑ a ∈ J, ∑ b ∈ J, (∑ i ∈ I, ∑ j ∈ I, e i a*X i j*e j b)*G a b=∑ i ∈ I, ∑ j ∈ I, X i j*∑ a ∈ J, e i a*∑ b ∈ J, e j b*G a b := by
  simp only [sum_mul,mul_sum]; rw [c4]; congr! 4; /-> x✝³ : ι;  a✝³ : x✝³ ∈ I;  x✝² : ι;  a✝² : x✝² ∈ I;  x✝¹ : κ;  a✝¹ : x✝¹ ∈ J;  x✝ : κ;  a✝ : x✝ ∈ J  ⊢ e x✝³ x✝¹ * X x✝³ x✝² * e x✝² x✝ * G x✝¹ x✝ = X x✝³ x✝² * (e x✝³ x✝¹ * (e x✝² x✝ * G x✝¹ x✝)) -/ ring
lemma qerr {ι : Type} (I : Finset ι) (x : ι → ℝ) (G H : ι → ι → ℝ) {e : ℝ} (h0 : 0 ≤ e) (h : ∀ i∈I, ∀ j∈I, |G i j-H i j|≤e) : ∑ i∈I, ∑ j∈I, x i*x j*G i j≤∑ i∈I, (∑ j∈I, x i*x j*H i j+e*I.card*x i^2) := by
  trans ∑ i∈I, ∑ j∈I, (x i*x j*H i j+(e/2*x i^2+e/2*x j^2))
  --> ⊢ ∑ i ∈ I, ∑ j ∈ I, x i * x j * G i j ≤ ∑ i ∈ I, ∑ j ∈ I, (x i * x j * H i j + (e / 2 * x i ^ 2 + e / 2 * x j ^ 2))
  · refine sum_le_sum fun i hi => sum_le_sum fun j hj => ?_
    --> i : ι;  hi : i ∈ I;  j : ι;  hj : j ∈ I
    --> ⊢ x i * x j * G i j ≤ x i * x j * H i j + (e / 2 * x i ^ 2 + e / 2 * x j ^ 2)
    obtain ⟨a,b⟩ := abs_le.1 (h i hi j hj)
    --> a : -e ≤ G i j - H i j;  b : G i j - H i j ≤ e
    linear_combination (x i-x j)^2/4*a+(x i+x j)^2/4*b
  --> ⊢ ∑ i ∈ I, ∑ j ∈ I, (x i * x j * H i j + (e / 2 * x i ^ 2 + e / 2 * x j ^ 2)) ≤ …
  simp only [sum_add_distrib,sum_const,nsmul_eq_mul,← mul_sum]; /-> ⊢ ∑ x_1 ∈ I, ∑ x_2 ∈ I, x x_1 * x x_2 * H x_1 x_2 + (↑(#I) * (e / 2 * ∑ i ∈ I, x i ^ 2) + ↑(#I) * (e / 2 * ∑ i ∈ I, x i ^ 2)) ≤ ∑ x_1 ∈ I, ∑ x_2 ∈ I, x x_1 * x x_2 * H x_1 x_2 + e * ↑(#I) * ∑ i ∈ I, x i ^ 2 -/ linarith
end T
end
end

-- Module Two
def Two.Facts : Prop :=
  (∀ «p» : ℕ, «p» < (Numerics.«nM») → (((Numerics.«sh» «p») < (Numerics.«nS»)) ∧ (((Numerics.«an» «p») < (25 : ℕ)) ∧ ((Numerics.«al» (Numerics.«an» «p»)) = (Numerics.«sl» (Numerics.«sh» «p»)))))) ∧
  (∀ «a» : ℕ, «a» < (Numerics.«nS») → (((Numerics.«sl» «a») < (5 : ℕ)) ∧ (∀ … (the rest restates the numerics in Lean)
section
open Finset QM Real Numerics
noncomputable section
namespace T
def PS := range nM×ˢrange nM
def em (K i : ℕ) (s : ℕ×ℕ) : ℝ := if pos (LK K) (sh s.1) (sh s.2)=i then CG K (an s.1) (an s.2) else 0
def full (X : ℕ → ℕ → ℕ → ℝ) (p q r s : ℕ) : ℝ := ∑ L ∈ range 9, (if pos L (sh p) (sh q) < nL L ∧ pos L (sh r) (sh s) < nL L then X L (pos L (sh p) (sh q)) (pos L (sh r) (sh s)) else 0)*PR L (an p) (an q) (an r) (an s)
def OM (a b : ℕ×ℕ) : ℝ := ∑ k ∈ range 9, Ang (an a.1) (an a.2) (an b.1) (an b.2) k*Rad (sh a.2) (sh b.2) k (sh a.1) (sh b.1)
lemma S4p (f) : S4 nM f=∑ a∈PS, ∑ b∈PS, f a.1 a.2 b.1 b.2 := by simp only [S4,PS,sum_product]
lemma RadTe : RadT=Rad := rfl
variable (F : Two.Facts)
include F
lemma fullE (X) (G : ℕ×ℕ → ℕ×ℕ → ℝ) : ∑ a∈PS, ∑ b∈PS, full X a.1 a.2 b.1 b.2*G a b=∑ K∈range 81, ∑ i∈range (nL (LK K)), ∑ j∈range (nL (LK K)), X (LK K) i j*∑ a∈PS, em K i a*∑ b∈PS, em K j b*G a b := by
  simp only [← smix]; rw [sum_comm (s := range 81)]; refine sum_congr rfl fun a _ => ?_
  --> a : ℕ × ℕ;  x✝ : a ∈ PS
  --> ⊢ … = ∑ x ∈ range 81, ∑ b ∈ PS, (∑ i ∈ range (nL (LK x)), ∑ j ∈ range (nL (LK x)), em x i a * X (LK x) i j * em x j b) * G a b
  rw [sum_comm (s := range 81)]; refine sum_congr rfl fun b _ => ?_
  --> b : ℕ × ℕ;  x✝ : b ∈ PS  ⊢ full X a.1 a.2 b.1 b.2 * G a b = ∑ x ∈ range 81, …
  rw [← sum_mul]; congr 1; simp only [full,PR,mul_sum]; rw [sum_comm]; refine sc fun K hK => ?_
  --> K : ℕ;  hK : K < 81
  --> ⊢ (∑ x ∈ range 9, (if pos x (sh a.1) (sh a.2) < nL x ∧ pos x (sh b.1) (sh b.2) < nL x then X x (pos x (sh a.1) (sh a.2)) (pos x (sh b.1) (sh b.2)) else 0) * if LK K = x then CG K (an a.1) (an a.2) * CG K (an b.1) (an b.2) else 0) = ∑ i ∈ range (nL (LK K)), ∑ j ∈ range (nL (LK K)), em K i a * X (LK K) i j * em K j b
  simp only [em,mul_ite,ite_mul,mul_zero,zero_mul,sum_ite_eq,mem_range,F.2.2.1 K hK,if_true,sum_ite_irrel,sum_const_zero]
  split_ifs <;> first | omega | ring
lemma fullP {X : ℕ → ℕ → ℕ → ℝ} (h : ∀ L < 9, psd (nL L) (X L)) : Pos nM (full X) := by
  intro u; rw [S4p,fullE F]; refine sum_nonneg fun K hK => ?_
  --> u : ℕ → ℕ → Fock;  K : ℕ;  hK : K ∈ range 81
  --> ⊢ 0 ≤ ∑ i ∈ range (nL (LK K)), ∑ j ∈ range (nL (LK K)), X (LK K) i j * ∑ a ∈ PS, em K i a * ∑ b ∈ PS, em K j b * inner ℝ (u a.1 a.2) (u b.1 b.2)
  have := Fock.sum_inner_nonneg (h _ (F.2.2.1 K (mem_range.1 hK))) fun i => ∑ a∈PS, em K i a•u a.1 a.2
  --> this : 0 ≤ ∑ i ∈ range (nL (LK K)), ∑ j ∈ range (nL (LK K)), X (LK K) i j * inner ℝ (∑ a ∈ PS, em K i a • u a.1 a.2) (∑ a ∈ PS, em K j a • u a.1 a.2)
  simp only [sum_inner,real_inner_smul_left] at this
  --> this : 0 ≤ ∑ x ∈ range (nL (LK K)), ∑ x_1 ∈ range (nL (LK K)), X (LK K) x x_1 * ∑ x_2 ∈ PS, em K x x_2 * inner ℝ (u x_2.1 x_2.2) (∑ a ∈ PS, em K x_1 a • u a.1 a.2)
  simpa only [inner_sum,real_inner_smul_right] using this
lemma fib {a} (h : a < nS) (g : ℕ → ℝ) : (∑ p∈range nM, if sh p=a then g (an p) else 0)=∑ m∈range (2*sl a+1), g (sl a*sl a+m) := by
  obtain ⟨l,k⟩ := F.2.1 a h
  --> l : sl a < 5
  --> k : ∀ x < 25, (∑ p ∈ range nM, if sh p = a ∧ an p = x then 1 else 0) = ∑ m ∈ range (2 * sl a + 1), if sl a * sl a + m = x then 1 else 0
  have := sc fun x hx => congrArg (fun n : ℕ => n*g x) (k x hx)
  --> this : ∑ i ∈ range 25, ↑(∑ p ∈ range nM, if sh p = a ∧ an p = i then 1 else 0) * g i = ∑ i ∈ range 25, ↑(∑ m ∈ range (2 * sl a + 1), if sl a * sl a + m = i then 1 else 0) * g i
  simp only [Nat.cast_sum,sum_mul] at this; rw [sum_comm,sum_comm (s := range 25)] at this
  --> this : ∑ y ∈ range nM, ∑ x ∈ range 25, ↑(if sh y = a ∧ an y = x then 1 else 0) * g x = ∑ y ∈ range (2 * sl a + 1), ∑ x ∈ range 25, ↑(if sl a * sl a + y = x then 1 else 0) * g x
  refine Eq.trans (sc fun p hp => ?_) (this.trans (sc fun m hm => ?_))
  --> p : ℕ;  hp : p < nM
  --> ⊢ (if sh p = a then g (an p) else 0) = ∑ x ∈ range 25, ↑(if sh p = a ∧ an p = x then 1 else 0) * g x
  · simp [ite_and,(F.1 p hp).2.1]
  --> m : ℕ;  hm : m < 2 * sl a + 1
  --> ⊢ ∑ x ∈ range 25, ↑(if sl a * sl a + m = x then 1 else 0) * g x = g (sl a * sl a + m)
  · have : sl a*sl a+m < 25 := by nlinarith only [l,hm]
    simp [this]
lemma emE {K i} (hK : K < 81) (hi : i < nL (LK K)) (g : ℕ → ℕ → ℕ → ℕ → ℝ) : ∑ a∈PS, em K i a*g (sh a.1) (sh a.2) (an a.1) (an a.2)=∑ m∈range (2*sl (s1 (LK K) i)+1), ∑ n∈range (2*sl (s2 (LK K) i)+1), (fun x y => CG K x y*g (s1 (LK K) i) (s2 (LK K) i) x y) (sl (s1 (LK K) i)*sl (s1 (LK K) i)+m) (sl (s2 (LK K) i)*sl (s2 (LK K) i)+n) := by
  obtain ⟨-,u,v⟩ := F.2.2.2.1 _ (F.2.2.1 K hK); obtain ⟨a,b,c⟩ := u i hi
  --> u : ∀ i < nL (LK K), s1 (LK K) i < nS ∧ s2 (LK K) i < nS ∧ pos (LK K) (s1 (LK K) i) (s2 (LK K) i) = i
  --> v : ∀ a < nS, ∀ b < nS, nL (LK K) ≤ pos (LK K) a b ∨ s1 (LK K) (pos (LK K) a b) = a ∧ s2 (LK K) (pos (LK K) a b) = b
  --> a : s1 (LK K) i < nS;  b : s2 (LK K) i < nS;  c : pos (LK K) (s1 (LK K) i) (s2 (LK K) i) = i
  generalize hG : (fun x y => CG K x y*g (s1 (LK K) i) (s2 (LK K) i) x y)=G
  --> G : ℕ → ℕ → ℝ;  hG : (fun x y => CG K x y * g (s1 (LK K) i) (s2 (LK K) i) x y) = G
  --> ⊢ … = ∑ m ∈ range (2 * sl (s1 (LK K) i) + 1), ∑ n ∈ range (2 * sl (s2 (LK K) i) + 1), G … …
  simp only [fun x => (fib F b (G x)).symm]
  --> ⊢ … = ∑ x ∈ range (2 * sl (s1 (LK K) i) + 1), ∑ p ∈ range nM, if sh p = s2 (LK K) i then G (sl (s1 (LK K) i) * sl (s1 (LK K) i) + x) (an p) else 0
  rw [← fib F a fun x => ∑ p∈range nM, if sh p=s2 (LK K) i then G x (an p) else 0,PS,sum_product]
  --> ⊢ ∑ x ∈ range nM, ∑ y ∈ range nM, em K i (x, y) * g (sh (x, y).1) (sh (x, y).2) (an (x, y).1) (an (x, y).2) = ∑ p ∈ range nM, if sh p = s1 (LK K) i then ∑ p_1 ∈ range nM, if sh p_1 = s2 (LK K) i then G (an p) (an p_1) else 0 else 0
  refine sc fun p hp => ?_; rw [ite_sum_zero]; refine sc fun q hq => ?_
  --> p : ℕ;  hp : p < nM;  q : ℕ;  hq : q < nM
  --> ⊢ em K i (p, q) * g (sh (p, q).1) (sh (p, q).2) (an (p, q).1) (an (p, q).2) = if sh p = s1 (LK K) i then if sh q = s2 (LK K) i then G (an p) (an q) else 0 else 0
  have := v _ (F.1 p hp).1 _ (F.1 q hq).1
  --> this : nL (LK K) ≤ pos (LK K) (sh p) (sh q) ∨ s1 (LK K) (pos (LK K) (sh p) (sh q)) = sh p ∧ s2 (LK K) (pos (LK K) (sh p) (sh q)) = sh q
  subst hG; simp only [em]; clear u v F; /-> ⊢ (if pos (LK K) (sh p) (sh q) = i then CG K (an p) (an q) else 0) * g (sh p) (sh q) (an p) (an q) = if sh p = s1 (LK K) i then if sh q = s2 (LK K) i then CG K (an p) (an q) * g (s1 (LK K) i) (s2 (LK K) i) (an p) (an q) else 0 else 0 -/ grind
lemma baz (b : ℕ×ℕ → ℝ) (y : ℝ) (h : ∀ c : ℕ×ℕ → ℝ, 2*∑ a∈PS, c a*b a-∑ a∈PS, ∑ d∈PS, c a*OM a d*c d ≤ y) : ∑ a∈PS, ∑ d∈PS, full Wm a.1 a.2 d.1 d.2*(b a*b d) ≤ y := by
  have ⟨_,f2,f3,f4,f5,f6,_,_,_,_,oz,_⟩ := F
  --> left✝⁴ : ∀ p < nM, sh p < nS ∧ an p < 25 ∧ al (an p) = sl (sh p)
  --> f2 : ∀ a < nS, sl a < 5 ∧ ∀ x < 25, (∑ p ∈ range nM, if sh p = a ∧ an p = x then 1 else 0) = ∑ m ∈ range (2 * sl a + 1), if sl a * sl a + m = x then 1 else 0
  --> f3 : ∀ K < 81, LK K < 9
  --> f4 : ∀ L < 9, nL L ≤ 2000 ∧ (∀ i < nL L, s1 L i < nS ∧ s2 L i < nS ∧ pos L (s1 L i) (s2 L i) = i) ∧ ∀ a < nS, ∀ b < nS, nL L ≤ pos L a b ∨ s1 L (pos L a b) = a ∧ s2 L (pos L a b) = b
  --> f5 : ∀ K < 81, ∀ J < 81, ∀ a < 5, ∀ b < 5, ∀ c < 5, ∀ d < 5, ∀ k < 9, |A2 K a b J c d k - if K = J then A3 (LK K) a b c d k else 0| ≤ eps1
  --> f6 : ∀ a < nS, ∀ b < nS, ∀ c < nS, ∀ d < nS, ∀ k < 9, |RadT b d k a c| ≤ 100000000000
  --> left✝³ : ∀ x < 25, ∀ y < 25, ∀ z < 25, ∀ w < 25, ∀ J < 9, |PR J x y z w| ≤ 20 ∧ ∀ t < 6, |Ten t J x y z w - ∑ L ∈ range 9, rc (al x) (al y) (al z) (al w) t J L * PR L x y z w| ≤ eps1
  --> left✝² : ∀ A < 2, ∀ a < nS, ∀ b < nS, ∀ c < nS, ∀ d < nS, zerr A a b c d ≤ 1e-17
  --> left✝¹ : ∀ L < 9, ∀ m < 6, psd (nL L) fun i j => Du m L i j
  --> left✝ : ∀ L < 9, ∀ A < 2, psd (nL L) fun i j => Wm L i j / 2 - Du (4 + A) L i j - Ym A L i j
  --> oz : ∀ L < 9, ∀ i < nL L, ∀ j < nL L, pb L i = pb L j ∨ OmL L i j = 0;  right✝ : True
  let β := fun K i => ∑ a∈PS, em K i a*b a
  let x := fun K i => ∑ j∈range (nL (LK K)), β K j*Cm (LK K) j i
  let I := (range 81).sigma fun K => range (nL (LK K))
  let H := fun L i j => ∑ k∈range 9, A3 L (sl (s1 L i)) (sl (s2 L i)) (sl (s1 L j)) (sl (s2 L j)) k*Rad (s2 L i) (s2 L j) k (s1 L i) (s1 L j)
  have q := qerr I (fun i => x i.1 i.2) (fun i j => ∑ a∈PS, em i.1 i.2 a*∑ d∈PS, em j.1 j.2 d*OM a d) (fun i j => if i.1=j.1 then H (LK i.1) i.2 j.2 else 0) (e := 1e-15) (by norm_num) (by
    --> ⊢ ∀ i ∈ I, ∀ j ∈ I, |∑ a ∈ PS, em i.fst i.snd a * ∑ d ∈ PS, em j.fst j.snd d * OM a d - if i.fst = j.fst then H (LK i.fst) i.snd j.snd else 0| ≤ 1e-15
    rintro ⟨K,i⟩ hi ⟨J,j⟩ hj; simp only [I,mem_sigma,mem_range] at hi hj ⊢
    --> K i J j : ℕ;  hi : K < 81 ∧ i < nL (LK K);  hj : J < 81 ∧ j < nL (LK J)
    --> ⊢ |∑ x ∈ PS, em K i x * ∑ x_1 ∈ PS, em J j x_1 * OM x x_1 - if K = J then H (LK K) i j else 0| ≤ 1e-15
    obtain ⟨a,b,-⟩ := (f4 _ (f3 K hi.1)).2.1 i hi.2; obtain ⟨c,d,-⟩ := (f4 _ (f3 J hj.1)).2.1 j hj.2
    --> h : ∀ (c : ℕ × ℕ → ℝ), 2 * ∑ a ∈ PS, c a * b✝ a - ∑ a ∈ PS, ∑ d ∈ PS, c a * OM a d * c d ≤ y
    --> a : s1 (LK K) i < nS;  b : s2 (LK K) i < nS;  c : s1 (LK J) j < nS;  d : s2 (LK J) j < nS
    have e1 (a : ℕ×ℕ) : ∑ d∈PS, em J j d*OM a d=∑ k∈range 9, A1 J (sl (s1 (LK J) j)) (sl (s2 (LK J) j)) (an a.1) (an a.2) k*Rad (sh a.2) (s2 (LK J) j) k (sh a.1) (s1 (LK J) j) := by
      simp only [OM,mul_sum]; rw [sum_comm]; refine sc fun k _ => ?_
      --> k : ℕ;  x✝ : k < 9
      --> ⊢ ∑ x ∈ PS, em J j x * (Ang (an a.1) (an a.2) (an x.1) (an x.2) k * Rad (sh a.2) (sh x.2) k (sh a.1) (sh x.1)) = …
      rw [emE F hj.1 hj.2 fun c d z w => Ang (an a.1) (an a.2) z w k*Rad (sh a.2) d k (sh a.1) c]; /-> ⊢ ∑ m ∈ range (2 * sl (s1 (LK J) j) + 1), ∑ n ∈ range (2 * sl (s2 (LK J) j) + 1), (fun x y => CG J x y * (Ang (an a.1) (an a.2) x y k * …)) (sl (s1 (LK J) j) * sl (s1 (LK J) j) + m) (sl (s2 (LK J) j) * sl (s2 (LK J) j) + n) = A1 J (sl (s1 (LK J) j)) (sl (s2 (LK J) j)) (an a.1) (an a.2) k * Rad (sh a.2) (s2 (LK J) j) k (sh a.1) (s1 (LK J) j) -/ simp only [A1,sum_mul,mul_assoc]
    simp only [e1,H,ite_sum_zero]; simp only [mul_sum]; rw [sum_comm,← sum_sub_distrib]
    --> ⊢ |∑ x ∈ range 9, (∑ x_1 ∈ PS, em K i x_1 * (A1 J (sl (s1 (LK J) j)) (sl (s2 (LK J) j)) (an x_1.1) (an x_1.2) x * Rad (sh x_1.2) (s2 (LK J) j) x (sh x_1.1) (s1 (LK J) j)) - if K = J then A3 (LK K) (sl (s1 (LK K) i)) (sl (s2 (LK K) i)) (sl (s1 (LK K) j)) (sl (s2 (LK K) j)) x * Rad (s2 (LK K) i) (s2 (LK K) j) x (s1 (LK K) i) (s1 (LK K) j) else 0)| ≤ 1e-15
    refine (abs_sum_le_sum_abs _ _).trans ((sle (g := fun _ => eps1*100000000000) fun k hk => ?_).trans (by norm_num [eps1]))
    --> k : ℕ;  hk : k < 9
    --> ⊢ |∑ x ∈ PS, em K i x * (A1 J (sl (s1 (LK J) j)) (sl (s2 (LK J) j)) (an x.1) (an x.2) k * Rad (sh x.2) (s2 (LK J) j) k (sh x.1) (s1 (LK J) j)) - if K = J then A3 (LK K) (sl (s1 (LK K) i)) (sl (s2 (LK K) i)) (sl (s1 (LK K) j)) (sl (s2 (LK K) j)) k * Rad (s2 (LK K) i) (s2 (LK K) j) k (s1 (LK K) i) (s1 (LK K) j) else 0| ≤ eps1 * 100000000000
    rw [emE F hi.1 hi.2 fun a b x y => A1 J (sl (s1 (LK J) j)) (sl (s2 (LK J) j)) x y k*Rad b (s2 (LK J) j) k a (s1 (LK J) j)]
    --> ⊢ |∑ m ∈ range (2 * sl (s1 (LK K) i) + 1), ∑ n ∈ range (2 * sl (s2 (LK K) i) + 1), (fun x y => CG K x y * (A1 J (sl (s1 (LK J) j)) (sl (s2 (LK J) j)) x y k * Rad (s2 (LK K) i) (s2 (LK J) j) k (s1 (LK K) i) (s1 (LK J) j))) (sl (s1 (LK K) i) * sl (s1 (LK K) i) + m) (sl (s2 (LK K) i) * sl (s2 (LK K) i) + n) - …| ≤ eps1 * 100000000000
    refine le_trans (le_of_eq ?_) (mul_le_mul (f5 K hi.1 J hj.1 _ (f2 _ a).1 _ (f2 _ b).1 _ (f2 _ c).1 _ (f2 _ d).1 k hk) (f6 _ a _ b _ c _ d k hk) (abs_nonneg _) (by norm_num [eps1]))
    --> ⊢ … = |A2 K (sl (s1 (LK K) i)) (sl (s2 (LK K) i)) J (sl (s1 (LK J) j)) (sl (s2 (LK J) j)) k - if K = J then A3 (LK K) (sl (s1 (LK K) i)) (sl (s2 (LK K) i)) (sl (s1 (LK J) j)) (sl (s2 (LK J) j)) k else 0| * |RadT (s2 (LK K) i) (s2 (LK J) j) k (s1 (LK K) i) (s1 (LK J) j)|
    rw [← abs_mul,sub_mul]; congr 2
    · simp only [A2,RadTe,sum_mul,mul_assoc]
    --> ⊢ (if K = J then … else 0) = (if K = J then … else 0) * …
    · split_ifs with h <;> simp [h,RadTe])
  --> q : ∑ i ∈ I, ∑ j ∈ I, x i.fst i.snd * x j.fst j.snd * ∑ a ∈ PS, em i.fst i.snd a * ∑ d ∈ PS, em j.fst j.snd d * OM a d ≤ ∑ i ∈ I, ((∑ j ∈ I, x i.fst i.snd * x j.fst j.snd * if i.fst = j.fst then H (LK i.fst) i.snd j.snd else 0) + 1e-15 * ↑(#I) * x i.fst i.snd ^ 2)
  have cI : (I.card:ℝ) ≤ 162000 := by
    norm_cast; rw [card_sigma]; /-> ⊢ ∑ a ∈ range 81, #(range (nL (LK a))) ≤ 162000 -/ exact (sum_le_sum (g := fun _ => 2000) fun K hK => by simpa using (f4 _ (f3 K (mem_range.1 hK))).1).trans (by simp)
  have k := h fun a => ∑ i∈I, x i.1 i.2*em i.1 i.2 a
  --> k : 2 * ∑ a ∈ PS, (∑ i ∈ I, x i.fst i.snd * em i.fst i.snd a) * b a - ∑ a ∈ PS, ∑ d ∈ PS, (∑ i ∈ I, x i.fst i.snd * em i.fst i.snd a) * OM a d * ∑ i ∈ I, x i.fst i.snd * em i.fst i.snd d ≤ y
  rw [← smix] at q
  --> q : ∑ a ∈ PS, ∑ b ∈ PS, (∑ i ∈ I, ∑ j ∈ I, em i.fst i.snd a * (x i.fst i.snd * x j.fst j.snd) * em j.fst j.snd b) * OM a b ≤ …
  have e1 : ∑ a∈PS, (∑ i∈I, x i.1 i.2*em i.1 i.2 a)*b a=∑ i∈I, x i.1 i.2*β i.1 i.2 := by simp only [β,sum_mul,mul_sum,mul_assoc]; /-> ⊢ ∑ x_1 ∈ PS, ∑ x_2 ∈ I, x x_2.fst x_2.snd * (em x_2.fst x_2.snd x_1 * b x_1) = ∑ x_1 ∈ I, ∑ i ∈ PS, x x_1.fst x_1.snd * (em x_1.fst x_1.snd i * b i) -/ exact sum_comm
  rw [e1] at k
  --> k : 2 * ∑ i ∈ I, x i.fst i.snd * β i.fst i.snd - … ≤ y
  refine le_trans ?_ ((sub_le_sub_left (le_trans (le_of_eq ?_) q) _).trans k)
  swap
  --> ⊢ ∑ a ∈ PS, ∑ d ∈ PS, (∑ i ∈ I, x i.fst i.snd * em i.fst i.snd a) * OM a d * ∑ i ∈ I, x i.fst i.snd * em i.fst i.snd d = ∑ a ∈ PS, ∑ b ∈ PS, (∑ i ∈ I, ∑ j ∈ I, em i.fst i.snd a * (x i.fst i.snd * x j.fst j.snd) * em j.fst j.snd b) * OM a b
  · congr! 2; rw [mul_right_comm,sum_mul_sum]; congr! 3; /-> x✝³ : ℕ × ℕ;  a✝³ : x✝³ ∈ PS;  x✝² : ℕ × ℕ;  a✝² : x✝² ∈ PS;  x✝¹ : (_ : ℕ) × ℕ;  a✝¹ : x✝¹ ∈ I;  x✝ : (_ : ℕ) × ℕ;  a✝ : x✝ ∈ I  ⊢ x x✝¹.fst x✝¹.snd * em x✝¹.fst x✝¹.snd x✝³ * (x x✝.fst x✝.snd * em x✝.fst x✝.snd x✝²) = em x✝¹.fst x✝¹.snd x✝³ * (x x✝¹.fst x✝¹.snd * x x✝.fst x✝.snd) * em x✝.fst x✝.snd x✝² -/ ring
  --> ⊢ … ≤ 2 * ∑ i ∈ I, x i.fst i.snd * β i.fst i.snd - ∑ i ∈ I, ((∑ j ∈ I, x i.fst i.snd * x j.fst j.snd * if i.fst = j.fst then H (LK i.fst) i.snd j.snd else 0) + 1e-15 * ↑(#I) * x i.fst i.snd ^ 2)
  generalize (I.card:ℝ)=N at cI
  --> N : ℝ;  cI : N ≤ 162000  ⊢ … ≤ … - ∑ i ∈ I, (… + 1e-15 * N * x i.fst i.snd ^ 2)
  rw [fullE F,mul_sum,← sum_sub_distrib]; simp only [I,sum_sigma]; refine sle fun K hK => ?_
  --> K : ℕ;  hK : K < 81
  --> ⊢ ∑ i ∈ range (nL (LK K)), ∑ j ∈ range (nL (LK K)), Wm (LK K) i j * ∑ a ∈ PS, em K i a * ∑ b_1 ∈ PS, em K j b_1 * (b a * b b_1) ≤ ∑ x_1 ∈ range (nL (LK K)), (2 * (x K x_1 * β K x_1) - ((∑ x_2 ∈ range 81, ∑ x_3 ∈ range (nL (LK x_2)), x K x_1 * x x_2 x_3 * if K = x_2 then H (LK K) x_1 x_3 else 0) + 1e-15 * N * x K x_1 ^ 2))
  simp only [mul_ite,mul_zero,sum_ite_irrel,sum_const_zero,sum_ite_eq,mem_range,hK,if_true]
  --> ⊢ … ≤ ∑ x_1 ∈ range (nL (LK K)), (2 * (x K x_1 * β K x_1) - (∑ x_2 ∈ range (nL (LK K)), x K x_1 * x K x_2 * H (LK K) x_1 x_2 + 1e-15 * N * x K x_1 ^ 2))
  have bb (i j) : ∑ a∈PS, em K i a*∑ d∈PS, em K j d*(b a*b d)=β K i*β K j := by simp only [β]; rw [sum_mul]; simp only [mul_sum]; congr! 2; /-> x✝¹ : ℕ × ℕ;  a✝¹ : x✝¹ ∈ PS;  x✝ : ℕ × ℕ;  a✝ : x✝ ∈ PS  ⊢ em K i x✝¹ * (em K j x✝ * (b x✝¹ * b x✝)) = em K i x✝¹ * b x✝¹ * (em K j x✝ * b x✝) -/ ring
  simp only [bb]
  --> ⊢ ∑ x ∈ range (nL (LK K)), ∑ x_1 ∈ range (nL (LK K)), Wm (LK K) x x_1 * (β K x * β K x_1) ≤ …
  have hx : ∀ i, x K i=∑ j∈range (nL (LK K)), β K j*Cm (LK K) j i := fun _ => rfl
  replace oz := oz _ (f3 K hK)
  --> oz : ∀ i < nL (LK K), ∀ j < nL (LK K), pb (LK K) i = pb (LK K) j ∨ OmL (LK K) i j = 0
  generalize LK K=L at oz hx ⊢; generalize x K=x at hx ⊢; generalize β K=β at hx ⊢
  --> q : ∑ a ∈ PS, ∑ b ∈ PS, (∑ i ∈ I, ∑ j ∈ I, em i.fst i.snd a * (x✝ i.fst i.snd * x✝ j.fst j.snd) * em j.fst j.snd b) * OM a b ≤ ∑ i ∈ I, ((∑ j ∈ I, x✝ i.fst i.snd * x✝ j.fst j.snd * …) + 1e-15 * ↑(#I) * x✝ i.fst i.snd ^ 2)
  --> k : 2 * ∑ i ∈ I, x✝ i.fst i.snd * β✝ i.fst i.snd - ∑ a ∈ PS, ∑ d ∈ PS, (∑ i ∈ I, x✝ i.fst i.snd * em i.fst i.snd a) * OM a d * ∑ i ∈ I, x✝ i.fst i.snd * em i.fst i.snd d ≤ y
  --> e1 : ∑ a ∈ PS, (∑ i ∈ I, x✝ i.fst i.snd * em i.fst i.snd a) * b a = ∑ i ∈ I, x✝ i.fst i.snd * β✝ i.fst i.snd
  --> bb : ∀ (i j : ℕ), ∑ a ∈ PS, em K i a * ∑ d ∈ PS, em K j d * (b a * b d) = β✝ K i * β✝ K j;  L : ℕ
  --> oz : ∀ i < nL L, ∀ j < nL L, pb L i = pb L j ∨ OmL L i j = 0;  x β : ℕ → ℝ
  --> hx : ∀ (i : ℕ), x i = ∑ j ∈ range (nL L), β j * Cm L j i
  --> ⊢ ∑ x ∈ range (nL L), ∑ x_1 ∈ range (nL L), Wm L x x_1 * (β x * β x_1) ≤ ∑ x_1 ∈ range (nL L), (2 * (x x_1 * β x_1) - (∑ x_2 ∈ range (nL L), x x_1 * x x_2 * H L x_1 x_2 + 1e-15 * N * x x_1 ^ 2))
  have cz {i j} (a : i < nL L) (b : j < nL L) (h : pb L i≠pb L j) : Cm L i j=0 := if_pos ⟨a,b,h⟩
  have W (i) (a : i < nL L) (j) (b : j < nL L) : Wm L i j=2*Cm L i j-∑ k∈range (nL L), Cm L i k*∑ l∈range (nL L), Cm L j l*OmL L k l := by
    rw [Wm,if_pos ⟨a,b⟩,zif fun h => s0 fun k c => by
      --> h : pb L i ≠ pb L j;  k : ℕ;  c : k < nL L
      --> ⊢ (if pb L i ≠ pb L k then 0 else Cm L i k * OCt L j k) = 0
      split_ifs with e; /-> e : pb L i ≠ pb L k  ⊢ 0 = 0 -/ rfl
      --> e : ¬pb L i ≠ pb L k  ⊢ Cm L i k * OCt L j k = 0
      rw [OCt,if_pos ⟨c,b⟩,if_pos (by omega),mul_zero]]
    --> ⊢ (2 * Cm L i j - ∑ i_1 ∈ range (nL L), if pb L i ≠ pb L i_1 then 0 else Cm L i i_1 * OCt L j i_1) = …
    refine congrArg _ (sc fun k c => ?_)
    --> k : ℕ;  c : k < nL L
    --> ⊢ (if pb L i ≠ pb L k then 0 else Cm L i k * OCt L j k) = Cm L i k * ∑ l ∈ range (nL L), Cm L j l * OmL L k l
    rw [zif fun h => by rw [cz a c h,zero_mul],OCt,if_pos ⟨c,b⟩,zif fun h => show OC L j k=0 from s0 fun l d => by
      --> h : pb L j ≠ pb L k;  l : ℕ;  d : l < nL L
      --> ⊢ (if pb L j ≠ pb L l then 0 else OmL L k l * Cm L j l) = 0
      split_ifs with e; /-> e : pb L j ≠ pb L l  ⊢ 0 = 0 -/ rfl
      --> e : ¬pb L j ≠ pb L l  ⊢ OmL L k l * Cm L j l = 0
      rw [(oz k c l d).resolve_left (by omega),zero_mul]]
    --> ⊢ Cm L i k * OC L j k = Cm L i k * ∑ l ∈ range (nL L), Cm L j l * OmL L k l
    refine congrArg _ (sc fun l d => ?_)
    --> l : ℕ;  d : l < nL L  ⊢ (if pb L j ≠ pb L l then 0 else OmL L k l * Cm L j l) = Cm L j l * OmL L k l
    rw [zif fun h => by rw [cz b d h,mul_zero],mul_comm]
  trans ∑ i∈range (nL L), (2*(x i*β i)-∑ j∈range (nL L), x i*x j*OmL L i j)
  --> ⊢ … ≤ ∑ i ∈ range (nL L), (2 * (x i * β i) - ∑ j ∈ range (nL L), x i * x j * OmL L i j)
  · rw [sc fun i a => sc fun j b => by rw [W i a j b,mul_comm,mul_sub]]
    --> ⊢ ∑ i ∈ range (nL L), ∑ i_1 ∈ range (nL L), (β i * β i_1 * (2 * Cm L i i_1) - β i * β i_1 * ∑ k ∈ range (nL L), Cm L i k * ∑ l ∈ range (nL L), Cm L i_1 l * OmL L k l) ≤ …
    simp only [sum_sub_distrib]; rw [← smix]; apply le_of_eq; congr 1
    --> ⊢ ∑ x ∈ range (nL L), ∑ x_1 ∈ range (nL L), β x * β x_1 * (2 * Cm L x x_1) = ∑ x_1 ∈ range (nL L), 2 * (x x_1 * β x_1)
    · rw [sum_comm]; simp only [hx,sum_mul,mul_sum]; congr! 2; ring
    --> ⊢ ∑ a ∈ range (nL L), ∑ b ∈ range (nL L), (∑ i ∈ range (nL L), ∑ j ∈ range (nL L), Cm L i a * (β i * β j) * Cm L j b) * OmL L a b = ∑ x_1 ∈ range (nL L), ∑ j ∈ range (nL L), x x_1 * x j * OmL L x_1 j
    · congr! 3; rw [hx,hx,sum_mul_sum]; congr! 2; ring
  --> ⊢ ∑ i ∈ range (nL L), (2 * (x i * β i) - ∑ j ∈ range (nL L), x i * x j * OmL L i j) ≤ …
  refine sle fun i a => sub_le_sub_left ?_ _
  --> i : ℕ;  a : i < nL L  ⊢ ∑ x_1 ∈ range (nL L), x i * x x_1 * H L i x_1 + 1e-15 * N * x i ^ 2 ≤ …
  have O (j) (b : j < nL L) : OmL L i j=H L i j+if i=j then 1e-9 else 0 := if_pos ⟨a,b⟩
  rw [sc (f := fun j => x i*x j*OmL L i j) fun j b => by rw [O j b]]
  --> ⊢ … ≤ ∑ i_1 ∈ range (nL L), x i * x i_1 * (H L i i_1 + if i = i_1 then 1e-9 else 0)
  simp only [mul_add,sum_add_distrib,mul_ite,mul_zero,sum_ite_eq,mem_range,a,if_true]; /-> ⊢ … ≤ ∑ x_1 ∈ range (nL L), x i * x x_1 * H L i x_1 + x i * x i * 1e-9 -/ nlinarith only [cI,sq_nonneg (x i)]
lemma sos {cn} (m : SpinOrbitals (·%2) cn) {A} (hA : A < 2) : Ca A+∑ p∈range nM, ∑ q∈range nM, Fa A p q*gg m p q ≤ 1/2*S4 nM fun p q r s => full Wm p q r s*GG m p q r s := by
  have ⟨f1,_,_,_,_,_,f7,f8,f9,f10,_⟩ := F
  --> f1 : ∀ p < nM, sh p < nS ∧ an p < 25 ∧ al (an p) = sl (sh p)
  --> left✝⁴ : ∀ a < nS, sl a < 5 ∧ ∀ x < 25, (∑ p ∈ range nM, if sh p = a ∧ an p = x then 1 else 0) = ∑ m ∈ range (2 * sl a + 1), if sl a * sl a + m = x then 1 else 0
  --> left✝³ : ∀ K < 81, LK K < 9
  --> left✝² : ∀ L < 9, nL L ≤ 2000 ∧ (∀ i < nL L, s1 L i < nS ∧ s2 L i < nS ∧ pos L (s1 L i) (s2 L i) = i) ∧ ∀ a < nS, ∀ b < nS, nL L ≤ pos L a b ∨ s1 L (pos L a b) = a ∧ s2 L (pos L a b) = b
  --> left✝¹ : ∀ K < 81, ∀ J < 81, ∀ a < 5, ∀ b < 5, ∀ c < 5, ∀ d < 5, ∀ k < 9, |A2 K a b J c d k - if K = J then A3 (LK K) a b c d k else 0| ≤ eps1
  --> left✝ : ∀ a < nS, ∀ b < nS, ∀ c < nS, ∀ d < nS, ∀ k < 9, |RadT b d k a c| ≤ 100000000000
  --> f7 : ∀ x < 25, ∀ y < 25, ∀ z < 25, ∀ w < 25, ∀ J < 9, |PR J x y z w| ≤ 20 ∧ ∀ t < 6, |Ten t J x y z w - ∑ L ∈ range 9, rc (al x) (al y) (al z) (al w) t J L * PR L x y z w| ≤ eps1
  --> f8 : ∀ A < 2, ∀ a < nS, ∀ b < nS, ∀ c < nS, ∀ d < nS, zerr A a b c d ≤ 1e-17
  --> f9 : ∀ L < 9, ∀ m < 6, psd (nL L) fun i j => Du m L i j
  --> f10 : ∀ L < 9, ∀ A < 2, psd (nL L) fun i j => Wm L i j / 2 - Du (4 + A) L i j - Ym A L i j
  --> right✝ : (∀ L < 9, ∀ i < nL L, ∀ j < nL L, pb L i = pb L j ∨ OmL L i j = 0) ∧ True
  have P (k) (h : k < 6) : Pos nM (Df k) := fullP F fun L hL => f9 L hL k h
  have k := dqg m (Y := full (Ym A)) (g0 A) (Sg A) (e := 0.00000000000000001) (P A (by omega)) (P (2+A) (by omega)) (P (4+A) (by omega)) (fullP F fun L hL => f10 L hL A hA) (fun p q => by simp only [Sg,zsk]) (by
    --> ⊢ ∀ p < nM, ∀ q < nM, ∀ r < nM, ∀ s < nM, |full (Ym A) p q r s + full (Ym A) q p s r + (Df (2 + A) p r s q - Df A p r s q) + (Df (2 + A) q s r p - Df A q s r p) + 2 * Df (2 + A) p s r q + 2 * Df (2 + A) q r s p| ≤ 1e-17
    intro p hp q hq r hr s hs
    --> p : ℕ;  hp : p < nM;  q : ℕ;  hq : q < nM;  r : ℕ;  hr : r < nM;  s : ℕ;  hs : s < nM
    obtain ⟨a,a1,a2⟩ := f1 p hp; obtain ⟨b,b1,b2⟩ := f1 q hq; obtain ⟨c,c1,c2⟩ := f1 r hr; obtain ⟨d,d1,d2⟩ := f1 s hs
    --> a : sh p < nS;  a1 : an p < 25;  a2 : al (an p) = sl (sh p);  b : sh q < nS;  b1 : an q < 25
    --> b2 : al (an q) = sl (sh q);  c : sh r < nS;  c1 : an r < 25;  c2 : al (an r) = sl (sh r)
    --> d : sh s < nS;  d1 : an s < 25;  d2 : al (an s) = sl (sh s)
    refine le_trans ?_ (f8 A hA _ a _ b _ c _ d)
    --> ⊢ … ≤ zerr A (sh p) (sh q) (sh r) (sh s)
    have e := f7 _ a1 _ b1 _ c1 _ d1; rw [a2,b2,c2,d2] at e
    --> e : ∀ J < 9, |PR J (an p) (an q) (an r) (an s)| ≤ 20 ∧ ∀ t < 6, |Ten t J (an p) (an q) (an r) (an s) - ∑ L ∈ range 9, rc (sl (sh p)) (sl (sh q)) (sl (sh r)) (sl (sh s)) t J L * PR L (an p) (an q) (an r) (an s)| ≤ eps1
    have gen (co T : ℕ → ℕ → ℝ) (R : ℕ → ℕ → ℕ → ℝ) (P : ℕ → ℝ) (e : ∀ J < 9, |P J|≤20 ∧ ∀ t < 6, |T t J-∑ L∈range 9, R t J L*P L|≤eps1) : |∑ t∈range 6, ∑ J∈range 9, co t J*T t J|≤∑ L∈range 9, |∑ t∈range 6, ∑ J∈range 9, co t J*R t J L| *20+∑ t∈range 6, ∑ J∈range 9, |co t J| *eps1 := by
      have : ∑ t∈range 6, ∑ J∈range 9, co t J*T t J=∑ L∈range 9, (∑ t∈range 6, ∑ J∈range 9, co t J*R t J L)*P L+∑ t∈range 6, ∑ J∈range 9, co t J*(T t J-∑ L∈range 9, R t J L*P L) := by
        simp only [sum_mul,mul_sub,mul_sum,sum_sub_distrib,mul_assoc]; rw [sum_comm (s := range 9) (t := range 6),sc (n := 6) fun _ _ => sum_comm]; /-> ⊢ … = ∑ i ∈ range 6, ∑ y ∈ range 9, ∑ x ∈ range 9, co i y * (R i y x * P x) + (∑ x ∈ range 6, ∑ x_1 ∈ range 9, co x x_1 * T x x_1 - ∑ x ∈ range 6, ∑ x_1 ∈ range 9, ∑ i ∈ range 9, co x x_1 * (R x x_1 i * P i)) -/ ring
      rw [this]; refine (abs_add_le _ _).trans (add_le_add ((abs_sum_le_sum_abs _ _).trans (sle fun L h => ?_)) ((abs_sum_le_sum_abs _ _).trans (sle fun t ht => (abs_sum_le_sum_abs _ _).trans (sle fun J h => ?_)))) <;> rw [abs_mul] <;> gcongr
      --> L : ℕ;  h : L < 9  ⊢ |P L| ≤ 20
      exacts [(e L h).1,(e J h).2 t ht]
    refine le_trans (le_of_eq (congrArg _ ?_)) (gen (fun t J => coa A t J (sh p) (sh q) (sh r) (sh s)) _ _ _ e)
    --> ⊢ … = ∑ t ∈ range 6, ∑ J ∈ range 9, coa A t J (sh p) (sh q) (sh r) (sh s) * Ten t J (an p) (an q) (an r) (an s)
    rw [sum_comm]; simp only [full,Df,mul_sum,← sum_sub_distrib,← sum_add_distrib]; refine sc fun L _ => ?_
    --> L : ℕ;  x✝ : L < 9  ⊢ (long)
    simp only [sum_range_succ,sum_range_zero,coa,cog,Ten,Ys,Nat.reduceEqDiff,↓reduceIte]; ring)
  refine le_trans (le_of_eq ?_) (k.trans_eq ?_)
  --> ⊢ … = -∑ p ∈ range nM, ∑ q ∈ range nM, (g0 A p q * Sg A p q / 2 + 4 * Df (4 + A) p q p q - 2 * Df (4 + A) p q q p) - ↑nM ^ 4 * (2 * 1e-17) + ∑ p ∈ range nM, ∑ q ∈ range nM, (Sg A p q - ∑ r ∈ range nM, (Df A p r q r + 3 * Df (2 + A) p r q r - 2 * Df (4 + A) r p r q - 2 * Df (4 + A) p r q r + Df (4 + A) r p q r + Df (4 + A) p r r q)) * gg m p q
  · simp only [Ca,Fa]; congr 3; /-> ⊢ 2e-17 = 2 * 1e-17 -/ norm_num
  --> ⊢ (S4 nM fun p q r s => (full (fun L i j => Wm L i j / 2 - Du (4 + A) L i j - Ym A L i j) p q r s + Df (4 + A) p q r s + full (Ym A) p q r s) * GG m p q r s) = …
  rw [S4m]; refine S4c fun p _ q _ r _ s _ => ?_
  --> p : ℕ;  x✝³ : p < nM;  q : ℕ;  x✝² : q < nM;  r : ℕ;  x✝¹ : r < nM;  s : ℕ;  x✝ : s < nM
  --> ⊢ … = 1 / 2 * (full Wm p q r s * GG m p q r s)
  rw [← mul_assoc]; congr 1; simp only [full,Df,Ds,mul_sum,← sum_add_distrib]; exact sc fun _ _ => by split_ifs <;> ring
open SpinOrbitals in
theorem atom (O : Om.Facts) {A} (hA : A < 2) (C : Space) {χ : Space → ℝ} (hχ : Tempered χ) {w : Config 2 → ℝ} (hw : Weight w) (le : ∀ y, y 0≠y 1 → 0 < om (y 0-y 1) ∧ (χ (y 0)*χ (y 1))^2 ≤ om (y 0-y 1)*w y)
  {f : ℕ → Space → ℝ} (hf : ∀ p < nM, f p=fun y => χ y*fo C (sh p) (an p) y) (gr : psd nM fun p q => (if p=q then 1 else 0)-∫ y, f p y*f q y)
  {ψ : Config 16 → ℝ} (ht : Test ψ) (hP : Pauli 8 ψ) (n1 : ∫ x, ψ x^2=1) :
  Ca A+∑ s∈range 2, ∑ p∈range nM, ∑ q∈range nM, Fa A p q*spinRdm₁ 8 ψ s (f p) (f q) ≤ 1/2*∑ i, ∑ j∈Iio i, ((∫ x, w ![x i,x j]*ψ x^2)+∫ x, w ![x j,x i]*ψ x^2) := by
  have t0 (p) (h : p < nM) := tfo O C (F.1 p h).1 (an p)
  --> t0 : ∀ p < nM, Trial (fo C (sh p) (an p))
  have tf (p) (h : p < nM) : Trial (f p) := by rw [hf p h]; have := t0 p h; /-> this : Trial (fo C (sh p) (an p))  ⊢ Trial fun y => χ y * fo C (sh p) (an p) y -/ fun_prop
  obtain ⟨m,m1,m2⟩ := exists_spinOrbitals (n := 2*nM) (·%2) (f := fun p => f (p/2)) (by norm_num) hP ht.rapid n1 (fun p h => (tf _ (by omega)).rapid) (by
    --> ⊢ psd (2 * nM) fun p q => δ p q - δ (p % 2) (q % 2) * ∫ (y : Space), f (p / 2) y * f (q / 2) y
    refine psd_congr (psd_of_blocks (m := 2) (size := fun _ => nM) (fun _ _ => gr) (·%2) (·/2) (by intros; omega)) fun i _ j _ => ?_
    --> i : ℕ;  x✝¹ : i < 2 * nM;  j : ℕ;  x✝ : j < 2 * nM
    --> ⊢ (if i % 2 = j % 2 then (if i / 2 = j / 2 then 1 else 0) - ∫ (y : Space), f (i / 2) y * f (j / 2) y else 0) = δ i j - δ (i % 2) (j % 2) * ∫ (y : Space), f (i / 2) y * f (j / 2) y
    simp only [δ]; /-> ⊢ … = (if i = j then 1 else 0) - (if i % 2 = j % 2 then 1 else 0) * … -/ split_ifs <;> first | omega | simp)
  --> m : SpinOrbitals (fun x => x % 2) (spinCount 16 8)
  --> m1 : ∀ p < 2 * nM, ∀ q < 2 * nM, p % 2 = q % 2 → m.γ p q = spinRdm₁ 8 ψ (p % 2) (f (p / 2)) (f (q / 2))
  --> m2 : ∀ p < 2 * nM, ∀ q < 2 * nM, ∀ r < 2 * nM, ∀ s < 2 * nM, p % 2 = r % 2 → q % 2 = s % 2 → m.Γ p q r s = spinRdm₂ 8 ψ (p % 2) (q % 2) (f (p / 2)) (f (q / 2)) (f (r / 2)) (f (s / 2))
  have i2 (p) {s} (h : s < 2) : ix p s/2=p ∧ ix p s%2=s := by unfold ix; /-> ⊢ (2 * p + s) / 2 = p ∧ (2 * p + s) % 2 = s -/ omega
  have il {p s} (_ : p < nM) (h : s < 2) : ix p s < 2*nM := by unfold ix; /-> ⊢ 2 * p + s < 2 * nM -/ omega
  refine le_trans (le_of_eq (congrArg _ ?_)) ((sos F m hA).trans (mul_le_mul_of_nonneg_left ?_ (by norm_num)))
  --> ⊢ … = ∑ p ∈ range nM, ∑ q ∈ range nM, Fa A p q * gg m p q
  · rw [sum_comm]; refine sc fun p a => ?_; rw [sum_comm]; refine sc fun q b => ?_
    --> p : ℕ;  a : p < nM;  q : ℕ;  b : q < nM
    --> ⊢ ∑ x ∈ range 2, Fa A p q * spinRdm₁ 8 ψ x (f p) (f q) = Fa A p q * gg m p q
    rw [gg,mul_sum]; refine sc fun s c => ?_; /-> s : ℕ;  c : s < 2  ⊢ Fa A p q * spinRdm₁ 8 ψ s (f p) (f q) = Fa A p q * m.γ (ix p s) (ix q s) -/ rw [m1 _ (il a c) _ (il b c)] <;> simp only [i2 _ c]
  --> ⊢ (S4 nM fun p q r s => full Wm p q r s * GG m p q r s) ≤ …
  rw [sum_pairs_by_spin 8 fun i j => ∫ x, w ![x i,x j]*ψ x^2,S4p]; simp only [GG,mul_sum]; rw [c4]
  --> ⊢ ∑ k ∈ range 2, ∑ l ∈ range 2, ∑ i ∈ PS, ∑ j ∈ PS, full Wm i.1 i.2 j.1 j.2 * m.Γ (ix i.1 k) (ix i.2 l) (ix j.1 k) (ix j.2 l) ≤ ∑ s ∈ range 2, ∑ t ∈ range 2, ∑ i with spin 8 i = s, ∑ j with spin 8 j = t ∧ j ≠ i, ∫ (x : Config 16), w ![x i, x j] * ψ x ^ 2
  have mp {a} (h : a∈PS) : a.1 < nM ∧ a.2 < nM := by simpa [PS] using h
  refine sle fun s hs => sle fun t h => le_trans (le_of_eq ?_) (lift_pairs (I := PS) (M := fun a b => full Wm a.1 a.2 b.1 b.2) (f := fun a => f a.1) (g := fun a => f a.2) s t hP ht hw (fun a h => ⟨(tf _ (mp h).1).rapid,(tf _ (mp h).2).rapid⟩) fun u hu _ => baz F _ _ fun c => ?_)
  --> s : ℕ;  hs : s < 2;  t : ℕ;  h : t < 2
  --> ⊢ ∑ i ∈ PS, ∑ j ∈ PS, full Wm i.1 i.2 j.1 j.2 * m.Γ (ix i.1 s) (ix i.2 t) (ix j.1 s) (ix j.2 t) = ∑ a ∈ PS, ∑ b ∈ PS, full Wm a.1 a.2 b.1 b.2 * spinRdm₂ 8 ψ s t (f a.1) (f a.2) (f b.1) (f b.2)
  · refine sum_congr rfl fun a ha => sum_congr rfl fun b hb => ?_
    --> a : ℕ × ℕ;  ha : a ∈ PS;  b : ℕ × ℕ;  hb : b ∈ PS
    --> ⊢ full Wm a.1 a.2 b.1 b.2 * m.Γ (ix a.1 s) (ix a.2 t) (ix b.1 s) (ix b.2 t) = …
    rw [m2 _ (il (mp ha).1 hs) _ (il (mp ha).2 h) _ (il (mp hb).1 hs) _ (il (mp hb).2 h)] <;> simp only [i2 _ hs,i2 _ h]
  --> s : ℕ;  hs : s < 2;  t : ℕ;  h : t < 2;  u : (Fin 2 → Space) → ℝ;  hu : Test u
  --> x✝ : s = t → Pauli 2 u;  c : ℕ × ℕ → ℝ
  --> ⊢ (2 * ∑ a ∈ PS, c a * ∫ (y : Fin 2 → Space), f a.1 (y 0) * f a.2 (y 1) * u y) - ∑ a ∈ PS, ∑ d ∈ PS, c a * OM a d * c d ≤ ∫ (y : Config 2), w y * u y ^ 2
  let g := fun (a : ℕ×ℕ) (y : Config 2) => fo C (sh a.1) (an a.1) (y 0)*fo C (sh a.2) (an a.2) (y 1)
  have rg (a) (h : a∈PS) : Rapid (g a) := by have := t0 _ (mp h).1; have := t0 _ (mp h).2; simp only [g]; /-> this✝ : Trial (fo C (sh a.1) (an a.1));  this : Trial (fo C (sh a.2) (an a.2))  ⊢ Rapid fun y => fo C (sh a.1) (an a.1) (y 0) * fo C (sh a.2) (an a.2) (y 1) -/ fun_prop
  have I1 (a) (h : a∈PS) : Integrable fun y : Config 2 => c a*(f a.1 (y 0)*f a.2 (y 1)*u y) := by have := tf _ (mp h).1; have := tf _ (mp h).2; /-> this✝ : Trial (f a.1);  this : Trial (f a.2) -/ fun_prop
  have I2 (a) (h : a∈PS) (b) (k : b∈PS) : Integrable fun y : Config 2 => c a*(om (y 0-y 1)*(g a y*g b y))*c b := (((wom O).integrable_mul (by have := rg a h; have := rg b k; clear_value g; fun_prop)).const_mul _).mul_const _
  have I3 := fun a h => integrable_finsetSum PS (I2 a h)
  --> I3 : ∀ a ∈ PS, Integrable (fun a_1 => ∑ i ∈ PS, c a * (om (a_1 0 - a_1 1) * (g a a_1 * g i a_1)) * c i) volume
  have I4 := (integrable_finsetSum PS I1).const_mul 2
  --> I4 : Integrable (fun x => 2 * ∑ i ∈ PS, c i * (f i.1 (x 0) * f i.2 (x 1) * u x)) volume
  refine le_trans (le_of_eq ?_) (integral_mono_ae (I4.sub (integrable_finsetSum PS I3)) (by fun_prop) ?_)
  --> ⊢ … = ∫ (x : Config 2), ((fun x => 2 * ∑ i ∈ PS, c i * (f i.1 (x 0) * f i.2 (x 1) * u x)) - fun a => ∑ i ∈ PS, ∑ i_1 ∈ PS, c i * (om (a 0 - a 1) * (g i a * g i_1 a)) * c i_1) x
  · simp only [Pi.sub_apply]; rw [integral_sub I4 (integrable_finsetSum PS I3),integral_const_mul,integral_finsetSum _ I1,integral_finsetSum _ I3]
    --> ⊢ … = (2 * ∑ i ∈ PS, ∫ (a : Config 2), c i * (f i.1 (a 0) * f i.2 (a 1) * u a)) - ∑ i ∈ PS, ∫ (a : Config 2), …
    simp only [integral_const_mul]; refine congrArg _ (sum_congr rfl fun a ha => ?_)
    --> a : ℕ × ℕ;  ha : a ∈ PS
    --> ⊢ ∑ d ∈ PS, c a * OM a d * c d = ∫ (a_1 : Config 2), ∑ i ∈ PS, c a * (om (a_1 0 - a_1 1) * (g a a_1 * g i a_1)) * c i
    rw [integral_finsetSum _ (I2 a ha)]; refine sum_congr rfl fun b hb => ?_
    --> b : ℕ × ℕ;  hb : b ∈ PS
    --> ⊢ c a * OM a b * c b = ∫ (a_1 : Config 2), c a * (om (a_1 0 - a_1 1) * (g a a_1 * g b a_1)) * c b
    have p := F.1 _ (mp ha).1; have q := F.1 _ (mp ha).2; have r := F.1 _ (mp hb).1; have s := F.1 _ (mp hb).2
    --> hs : s✝ < 2;  x✝ : s✝ = t → Pauli 2 u;  p : sh a.1 < nS ∧ an a.1 < 25 ∧ al (an a.1) = sl (sh a.1)
    --> q : sh a.2 < nS ∧ an a.2 < 25 ∧ al (an a.2) = sl (sh a.2)
    --> r : sh b.1 < nS ∧ an b.1 < 25 ∧ al (an b.1) = sl (sh b.1)
    --> s : sh b.2 < nS ∧ an b.2 < 25 ∧ al (an b.2) = sl (sh b.2)
    rw [integral_mul_const,integral_const_mul,OM,← omint O C p.1 q.1 r.1 s.1 p.2 q.2 r.2 s.2]
  --> ⊢ ((fun x => 2 * ∑ i ∈ PS, c i * (f i.1 (x 0) * f i.2 (x 1) * u x)) - fun a => ∑ i ∈ PS, ∑ i_1 ∈ PS, c i * (om (a 0 - a 1) * (g i a * g i_1 a)) * c i_1) ≤ᵐ[volume] fun y => w y * u y ^ 2
  filter_upwards [ae_distinct] with y hy
  --> y : Config 2;  hy : ∀ (i j : Fin 2), i ≠ j → y i ≠ y j  ⊢ … y ≤ w y * u y ^ 2
  obtain ⟨p,l⟩ := le y (hy 0 1 (by decide))
  --> p : 0 < om (y 0 - y 1);  l : (χ (y 0) * χ (y 1)) ^ 2 ≤ om (y 0 - y 1) * w y
  have (z : ℝ) : 2*(χ (y 0)*χ (y 1)*u y*z)-om (y 0-y 1)*(z*z) ≤ w y*u y^2 := le_of_mul_le_mul_left (by linear_combination u y^2*l+sq_nonneg (om (y 0-y 1)*z-χ (y 0)*χ (y 1)*u y)) p
  refine le_trans (le_of_eq (congrArg₂ (fun a b : ℝ => 2*a-b) ?_ ?_)) (this (∑ a∈PS, c a*g a y))
  --> ⊢ ∑ i ∈ PS, c i * (f i.1 (y 0) * f i.2 (y 1) * u y) = χ (y 0) * χ (y 1) * u y * ∑ a ∈ PS, c a * g a y
  · rw [mul_sum]; refine sum_congr rfl fun a h => ?_; rw [hf _ (mp h).1,hf _ (mp h).2]; simp only [g]; /-> a : ℕ × ℕ;  h : a ∈ PS  ⊢ c a * (χ (y 0) * fo C (sh a.1) (an a.1) (y 0) * (χ (y 1) * fo C (sh a.2) (an a.2) (y 1)) * u y) = χ (y 0) * χ (y 1) * u y * (c a * (fo C (sh a.1) (an a.1) (y 0) * fo C (sh a.2) (an a.2) (y 1))) -/ ring
  --> ⊢ (fun a => …) y = om (y 0 - y 1) * ((∑ a ∈ PS, c a * g a y) * ∑ a ∈ PS, c a * g a y)
  · rw [sum_mul_sum]; simp only [mul_sum]; congr! 2; /-> x✝¹ : ℕ × ℕ;  a✝¹ : x✝¹ ∈ PS;  x✝ : ℕ × ℕ;  a✝ : x✝ ∈ PS  ⊢ c x✝¹ * (om (y 0 - y 1) * (g x✝¹ y * g x✝ y)) * c x✝ = om (y 0 - y 1) * (c x✝¹ * g x✝¹ y * (c x✝ * g x✝ y)) -/ ring
end T
end
end

-- Module Gr
def Gr.Facts : Prop :=
  (∀ «m» : ℕ, «m» < (7 : ℕ) → (∀ «j» : ℕ, «j» < (Numerics.«mn» «m») → ((0 : ℝ) ≤ (Numerics.«me» ((Numerics.«ms» «m») + «j»))))) ∧
  (∀ «T» : ℕ, «T» < (Numerics.«nT») → (((0 : ℝ) < (Numerics.«Ta» «T»)) ∧ ((Numerics.«Tm» «T») < (7 : ℕ)))) ∧
  (∀ «e» : ℕ, «e» < (Numerics.«nE») → … (the rest restates the numerics in Lean)
section
open Finset QM Real Numerics
noncomputable section
namespace O
def ip (f g : Space → ℝ) := ∫ x, f x*g x
lemma ipc (f g) : ip f g=ip g f := by simp only [ip,mul_comm]
lemma ipS {n : ℕ} {c : ℕ → ℝ} {f : ℕ → Space → ℝ} {g : Space → ℝ} (h : ∀ i < n, Trial (f i)) (hg : Trial g) : ip (fun x => ∑ i ∈ range n, c i * f i x) g = ∑ i ∈ range n, c i * ip (f i) g := intS h (by fun_prop)
def Vm (m : ℕ) (x : Space) : ℝ := ∑ j∈range (mn m), mc (ms m+j)*exp (-me (ms m+j)*‖x-ax (ZZ (mzi (ms m+j)))‖^2)
def At (T a b c : ℕ) (x : Space) := Vm (Tm T) x*gto (Ta T) (ax (ZZ (Tzi T))) ![a,b,c] x
def bf (i : ℕ) : Space → ℝ := gto (ba i) (ax (ZZ (bzi i))) fun k => bl i k
def Op (m i : ℕ) (x : Space) := mth m*(-lap (bf i) x/2)+Vm m x*bf i x
def mg (p A P : ℝ) (a b c : ℕ) (x : Space) := x 0^a*x 1^b*(x 2-A)^c*exp (-p*‖x-ax (A+P)‖^2)
lemma tmg {p} (h : 0 < p) (A P a b c) : Trial (mg p A P a b c) := by unfold mg; /-> ⊢ Trial fun x => x.ofLp 0 ^ a * x.ofLp 1 ^ b * (x.ofLp 2 - A) ^ c * rexp (-p * ‖x - ax (A + P)‖ ^ 2) -/ fun_prop (disch := assumption)
lemma img {p} (h : 0 < p) (A P a b c) : ∫ x, mg p A P a b c x=gm a*gm b*∑ k∈range (c+1), c.choose k*gm (c-k)*(P^k/√p^(a+b+(c-k)+3)) := by
  have := HermiteGaussian.integral_prod_coord ![fun x => x^a*exp (-p*x^2),fun x => x^b*exp (-p*x^2),fun x => (x-A)^c*exp (-p*(x-A-P)^2)]
  --> this : ∫ (x : Space), ∏ k, ![fun x => x ^ a * rexp (-p * x ^ 2), fun x => x ^ b * rexp (-p * x ^ 2), fun x => (x - A) ^ c * rexp (-p * (x - A - P) ^ 2)] k (x.ofLp k) = ∏ k, ∫ (x : ℝ), ![fun x => x ^ a * rexp (-p * x ^ 2), fun x => x ^ b * rexp (-p * x ^ 2), fun x => (x - A) ^ c * rexp (-p * (x - A - P) ^ 2)] k x
  simp only [Fin.prod_univ_three,Matrix.cons_val] at this
  --> this : ∫ (x : Space), x.ofLp 0 ^ a * rexp (-p * x.ofLp 0 ^ 2) * (x.ofLp 1 ^ b * rexp (-p * x.ofLp 1 ^ 2)) * ((x.ofLp 2 - A) ^ c * rexp (-p * (x.ofLp 2 - A - P) ^ 2)) = ((∫ (x : ℝ), x ^ a * rexp (-p * x ^ 2)) * ∫ (x : ℝ), x ^ b * rexp (-p * x ^ 2)) * ∫ (x : ℝ), …
  rw [gmi _ h,gmi _ h,integral_sub_right_eq_self (fun x => x^c*exp (-p*(x-P)^2)),gsh _ h] at this
  --> this : … = gm a / √p ^ (a + 1) * (gm b / √p ^ (b + 1)) * ∑ k ∈ range (c + 1), P ^ k * ↑(c.choose k) * (gm (c - k) / √p ^ (c - k + 1))
  refine Eq.trans ?_ (this.trans ?_)
  --> ⊢ ∫ (x : Space), mg p A P a b c x = ∫ (x : Space), x.ofLp 0 ^ a * rexp (-p * x.ofLp 0 ^ 2) * (x.ofLp 1 ^ b * rexp (-p * x.ofLp 1 ^ 2)) * ((x.ofLp 2 - A) ^ c * rexp (-p * (x.ofLp 2 - A - P) ^ 2))
  · congr 1; ext x; simp only [mg,nsq,PiLp.sub_apply,ax0,ax1,ax2,sub_zero,mul_add,exp_add,sub_sub]; /-> x : Space  ⊢ x.ofLp 0 ^ a * x.ofLp 1 ^ b * (x.ofLp 2 - A) ^ c * (rexp (-p * x.ofLp 0 ^ 2) * rexp (-p * x.ofLp 1 ^ 2) * rexp (-p * (x.ofLp 2 - (A + P)) ^ 2)) = … * ((x.ofLp 2 - A) ^ c * rexp (-p * (x.ofLp 2 - (A + P)) ^ 2)) -/ ring
  --> ⊢ gm a / √p ^ (a + 1) * (gm b / √p ^ (b + 1)) * ∑ k ∈ range (c + 1), P ^ k * ↑(c.choose k) * (gm (c - k) / √p ^ (c - k + 1)) = …
  simp only [mul_sum]; /-> ⊢ ∑ i ∈ range (c + 1), … * (P ^ i * ↑(c.choose i) * (gm (c - i) / √p ^ (c - i + 1))) = ∑ i ∈ range (c + 1), gm a * gm b * (↑(c.choose i) * gm (c - i) * (P ^ i / √p ^ (a + b + (c - i) + 3))) -/ exact sc fun _ _ => by ring
lemma gp {a b : ℝ} (h : 0 < a+b) (y z : ℝ) (x : Space) : exp (-a*‖x-ax y‖^2)*exp (-b*‖x-ax z‖^2)=exp (-(a*b/(a+b))*(z-y)^2)*exp (-(a+b)*‖x-ax (y+b*(z-y)/(a+b))‖^2) := by
  simp only [← exp_add,nsq,PiLp.sub_apply,ax0,ax1,ax2]; congr 1; field_simp; /-> ⊢ (-(a * ((x.ofLp 0 - 0) ^ 2 + (x.ofLp 1 - 0) ^ 2 + (x.ofLp 2 - y) ^ 2)) + -(b * ((x.ofLp 0 - 0) ^ 2 + (x.ofLp 1 - 0) ^ 2 + (x.ofLp 2 - z) ^ 2))) * (a + b) = -(a * b * (z - y) ^ 2) + -(((x.ofLp 0 - 0) ^ 2 + (x.ofLp 1 - 0) ^ 2) * (a + b) ^ 2 + (x.ofLp 2 * (a + b) - (y * (a + b) + b * (z - y))) ^ 2) -/ ring
lemma imm {p q} (hp : 0 < p) (hq : 0 < q) (A B y z a b c d e f) : ip (mg q (ZZ B) z d e f) (mg p (ZZ A) y a b c)=gm (a+d)*gm (b+e)*∑ k∈range (f+1), bino A B f k*∑ j∈range (c+k+1), (c+k).choose j*gm (c+k-j)*rawt p q y (ZZ B-ZZ A+z) (a+d+(b+e)+(c+k-j)) j := by
  have h := add_pos hp hq
  --> h : 0 < p + q
  let D := ZZ B-ZZ A+z-y
  trans ∫ x, ∑ k∈range (f+1), bino A B f k*(exp (-(p*(q/(p+q)*D)*D))*mg (p+q) (ZZ A) (y+q/(p+q)*D) (a+d) (b+e) (c+k) x)
  --> ⊢ … = ∫ (x : Space), ∑ k ∈ range (f + 1), bino A B f k * (rexp (-(p * (q / (p + q) * D) * D)) * mg (p + q) (ZZ A) (y + q / (p + q) * D) (a + d) (b + e) (c + k) x)
  · unfold ip; congr 1; ext x; simp only [mg]
    --> x : Space
    --> ⊢ x.ofLp 0 ^ d * x.ofLp 1 ^ e * (x.ofLp 2 - ZZ B) ^ f * rexp (-q * ‖x - ax (ZZ B + z)‖ ^ 2) * (x.ofLp 0 ^ a * x.ofLp 1 ^ b * (x.ofLp 2 - ZZ A) ^ c * rexp (-p * ‖x - ax (ZZ A + y)‖ ^ 2)) = ∑ k ∈ range (f + 1), bino A B f k * (rexp (-(p * (q / (p + q) * D) * D)) * (x.ofLp 0 ^ (a + d) * x.ofLp 1 ^ (b + e) * (x.ofLp 2 - ZZ A) ^ (c + k) * rexp (-(p + q) * ‖x - ax (ZZ A + (y + q / (p + q) * D))‖ ^ 2)))
    rw [mul_comm,mul_mul_mul_comm,gp h,show ZZ B+z-(ZZ A+y)=D by ring,show ZZ A+y+q*D/(p+q)=ZZ A+(y+q/(p+q)*D) by ring,show -(p*q/(p+q))*D^2= -(p*(q/(p+q)*D)*D) by ring,show x 2-ZZ B=(x 2-ZZ A)+(ZZ A-ZZ B) by ring,add_pow]
    --> ⊢ … * (x.ofLp 0 ^ d * x.ofLp 1 ^ e * ∑ m ∈ range (f + 1), (x.ofLp 2 - ZZ A) ^ m * (ZZ A - ZZ B) ^ (f - m) * ↑(f.choose m)) * (rexp (-(p * (q / (p + q) * D) * D)) * …) = ∑ k ∈ range (f + 1), bino A B f k * (rexp (-(p * (q / (p + q) * D) * D)) * (x.ofLp 0 ^ (a + d) * x.ofLp 1 ^ (b + e) * (x.ofLp 2 - ZZ A) ^ (c + k) * rexp (-(p + q) * ‖x - ax (ZZ A + (y + q / (p + q) * D))‖ ^ 2)))
    simp only [mul_sum,sum_mul,bino,pow_add]; /-> ⊢ ∑ i ∈ range (f + 1), … * (x.ofLp 0 ^ d * x.ofLp 1 ^ e * ((x.ofLp 2 - ZZ A) ^ i * (ZZ A - ZZ B) ^ (f - i) * ↑(f.choose i))) * … = ∑ k ∈ range (f + 1), (ZZ A - ZZ B) ^ (f - k) * ↑(f.choose k) * (rexp (-(p * (q / (p + q) * D) * D)) * (x.ofLp 0 ^ a * x.ofLp 0 ^ d * (x.ofLp 1 ^ b * x.ofLp 1 ^ e) * ((x.ofLp 2 - ZZ A) ^ c * (x.ofLp 2 - ZZ A) ^ k) * …)) -/ exact sc fun _ _ => by simp only [mul_assoc,mul_comm,mul_left_comm]
  --> ⊢ ∫ (x : Space), ∑ k ∈ range (f + 1), bino A B f k * (rexp (-(p * (q / (p + q) * D) * D)) * mg (p + q) (ZZ A) (y + q / (p + q) * D) (a + d) (b + e) (c + k) x) = …
  rw [integral_finsetSum _ fun k _ => (((tmg h ..).integrable).const_mul _).const_mul _]
  --> ⊢ ∑ i ∈ range (f + 1), ∫ (a_1 : Space), bino A B f i * (rexp (-(p * (q / (p + q) * D) * D)) * mg (p + q) (ZZ A) (y + q / (p + q) * D) (a + d) (b + e) (c + i) a_1) = …
  simp only [integral_const_mul,img h,mul_sum,rawt,D,div_eq_mul_inv]; exact sc fun _ _ => sc fun _ _ => by ac_rfl
variable (F : Gr.Facts)
include F
lemma tV {m} (h : m < 7) : Tempered (Vm m) := Tempered.sum _ fun j hj => by have := F.1 m h j (mem_range.1 hj); /-> this : 0 ≤ me (ms m + j)  ⊢ Tempered fun x => mc (ms m + j) * rexp (-me (ms m + j) * ‖x - ax (ZZ (mzi (ms m + j)))‖ ^ 2) -/ fun_prop (disch := assumption)
lemma V0 (x) : Vm 0 x=1 := by obtain ⟨a,b,c,d,-⟩ := F.2.2.2.1; /-> a : ms 0 = 0;  b : mn 0 = 1;  c : mc 0 = 1;  d : me 0 = 0 -/ simp [Vm,a,b,c,d]
lemma tA {T} (h : T < nT) (a b c) : Trial (At T a b c) := (trial_gto (F.2.1 T h).1).tempered_mul (tV F (F.2.1 T h).2)
lemma g1 {T U} (hT : T < nT) (hU : U < nT) (a b c d e f) : G1 T a b c U d e f=ip (At T a b c) (At U d e f) := by
  have p {T} (h : T < nT) (j) (hj : j < mn (Tm T)) : 0 < ta T (ms (Tm T)+j) := add_pos_of_pos_of_nonneg (F.2.1 T h).1 (F.1 _ (F.2.1 T h).2 j hj)
  have E {T} (h : T < nT) (a b c) : At T a b c=fun x => ∑ j∈range (mn (Tm T)), tcc T (ms (Tm T)+j)*mg (ta T (ms (Tm T)+j)) (ZZ (Tzi T)) (tzz T (ms (Tm T)+j)) a b c x := by
    ext x; rw [At,Vm,sum_mul]; refine sc fun j hj => ?_
    --> x : Space;  j : ℕ;  hj : j < mn (Tm T)
    --> ⊢ mc (ms (Tm T) + j) * rexp (-me (ms (Tm T) + j) * ‖x - ax (ZZ (mzi (ms (Tm T) + j)))‖ ^ 2) * gto (Ta T) (ax (ZZ (Tzi T))) ![a, b, c] x = …
    rw [gto,mul_mul_mul_comm,mul_comm (exp _),gp (p h j hj)]
    --> ⊢ (mc (ms (Tm T) + j) * ∏ k, (x.ofLp k - (ax (ZZ (Tzi T))).ofLp k) ^ ![a, b, c] k) * (rexp (-(Ta T * me (ms (Tm T) + j) / (Ta T + me (ms (Tm T) + j))) * (ZZ (mzi (ms (Tm T) + j)) - ZZ (Tzi T)) ^ 2) * rexp (-(Ta T + me (ms (Tm T) + j)) * ‖x - ax (ZZ (Tzi T) + me (ms (Tm T) + j) * (ZZ (mzi (ms (Tm T) + j)) - ZZ (Tzi T)) / (Ta T + me (ms (Tm T) + j)))‖ ^ 2)) = …
    simp only [tcc,mg,ta,tzz,Fin.prod_univ_three,Matrix.cons_val,ax0,ax1,ax2,sub_zero]; ac_rfl
  have r (n k) : Raw T U n k=RawF T U n k := by unfold Raw RawT; /-> ⊢ (if n % 2 = 0 ∧ U ≤ T ∧ n + k ≤ TL T + TL U then if U ≤ T ∧ 2 * (n / 2) + k ≤ TL T + TL U then RawF T U (2 * (n / 2)) k else 0 else RawF T U n k) = RawF T U n k -/ split_ifs <;> first | rfl | omega | (congr 1; omega)
  have m (n k) : Mom T U n k=MomF T U n k := by unfold Mom MomT; /-> ⊢ (if n % 2 = 0 ∧ U ≤ T ∧ n + k ≤ TL T + TL U then if U ≤ T ∧ 2 * (n / 2) + k ≤ TL T + TL U then MomF T U (2 * (n / 2)) k else 0 else MomF T U n k) = MomF T U n k -/ split_ifs <;> first | rfl | omega | (congr 1; omega)
  have z (n) : gz n=0 ↔ gm n=0 := by simp [gz]
  have z2 (n) (a b : ℝ) : (if gz n=0 then 0 else a*gm n*b)=a*gm n*b := zif fun h => by simp [(z n).1 h]
  rw [G1,zif (by simp only [z]; rintro (h|h) <;> simp [h]),E hT,ipS (fun j hj => tmg (p hT j hj) ..) (tA F hU ..)]
  --> ⊢ gm (a + d) * gm (b + e) * ∑ k ∈ range (f + 1), bino (Tzi T) (Tzi U) f k * Mom T U (a + d + (b + e)) (c + k) = ∑ i ∈ range (mn (Tm T)), tcc T (ms (Tm T) + i) * ip (mg (ta T (ms (Tm T) + i)) (ZZ (Tzi T)) (tzz T (ms (Tm T) + i)) a b c) (At U d e f)
  symm; rw [sc fun i hi => by rw [ipc,E hU,ipS (fun j hj => tmg (p hU j hj) ..) (tmg (p hT i hi) ..),sc fun j hj => by rw [imm (p hT i hi) (p hU j hj)]]]
  --> ⊢ ∑ i ∈ range (mn (Tm T)), tcc T (ms (Tm T) + i) * ∑ i_1 ∈ range (mn (Tm U)), tcc U (ms (Tm U) + i_1) * (gm (a + d) * gm (b + e) * ∑ k ∈ range (f + 1), bino (Tzi T) (Tzi U) f k * ∑ j ∈ range (c + k + 1), ↑((c + k).choose j) * gm (c + k - j) * rawt (ta T (ms (Tm T) + i)) (ta U (ms (Tm U) + i_1)) (tzz T (ms (Tm T) + i)) (ZZ (Tzi U) - ZZ (Tzi T) + tzz U (ms (Tm U) + i_1)) (a + d + (b + e) + (c + k - j)) j) = …
  simp only [m,MomF,z2]; simp only [r,RawF,mul_sum]
  rw [sc fun _ _ => sum_comm,sum_comm]; refine sc fun _ _ => ?_
  --> x✝ : x✝¹ < f + 1  ⊢ (long)
  rw [sc fun _ _ => sum_comm,sum_comm]; exact sc fun _ _ => sc fun _ _ => sc fun _ _ => by ring
lemma opE {e} (h : e < nE) : Op (Tm (eT e)) (ei e)=fun x => ∑ s∈range 8, dc e s*At (dT e s) (dl e s 0) (dl e s 1) (dl e s 2) x := by
  obtain ⟨-,-,a,b,c,d,f⟩ := F.2.2.1 e h
  --> a : Tm (eI e) = 0;  b : Ta (eT e) = ba (ei e);  c : Ta (eI e) = ba (ei e)
  --> d : Tzi (eT e) = bzi (ei e);  f : Tzi (eI e) = bzi (ei e)
  ext x; simp only [Op,bf,lap_gto,Fin.sum_univ_three]
  --> x : Space  ⊢ (long)
  simp [sum_range_succ,dc,dT,dl,At,a,b,c,d,f,V0 F,gto,Fin.prod_univ_three]; ring
lemma dTl {e} (h : e < nE) (s) : dT e s < nT := by have := F.2.2.1 e h; unfold dT; split_ifs; /-> this : eT e < nT ∧ eI e < nT ∧ Tm (eI e) = 0 ∧ Ta (eT e) = ba (ei e) ∧ Ta (eI e) = ba (ei e) ∧ Tzi (eT e) = bzi (ei e) ∧ Tzi (eI e) = bzi (ei e);  h✝ : s = 7  ⊢ eT e < nT -/ exacts [this.1,this.2.1]
lemma tO {e} (h : e < nE) : Trial (Op (Tm (eT e)) (ei e)) := by rw [opE F h]; /-> ⊢ Trial fun x => ∑ s ∈ range 8, dc e s * At (dT e s) (dl e s 0) (dl e s 1) (dl e s 2) x -/ exact trS fun s _ => tA F (dTl F h s) ..
lemma ge {e f} (h : e < nE) (k : f < nE) : GE e f=ip (Op (Tm (eT e)) (ei e)) (Op (Tm (eT f)) (ei f)) := by
  rw [opE F h,ipS (fun s _ => tA F (dTl F h s) ..) (tO F k)]; simp only [GE,GEf,zsk]; refine sc fun s _ => congrArg _ ?_
  --> s : ℕ;  x✝ : s < 8
  --> ⊢ ∑ x ∈ range 8, dc f x * G0 (dT f x) (dl f x 0) (dl f x 1) (dl f x 2) (dT e s) (dl e s 0) (dl e s 1) (dl e s 2) = ip (At (dT e s) (dl e s 0) (dl e s 1) (dl e s 2)) (Op (Tm (eT f)) (ei f))
  rw [ipc,opE F k,ipS (fun s _ => tA F (dTl F k s) ..) (tA F (dTl F h s) ..)]; refine sc fun t _ => congrArg _ ?_
  --> t : ℕ;  x✝ : t < 8
  --> ⊢ G0 (dT f t) (dl f t 0) (dl f t 1) (dl f t 2) (dT e s) (dl e s 0) (dl e s 1) (dl e s 2) = ip (At (dT f t) (dl f t 0) (dl f t 1) (dl f t 2)) …
  rw [G0,g1 F (dTl F h s) (dTl F k t),g1 F (dTl F k t) (dTl F h s),ipc,ite_self]
end O
end
end

-- Module St
section
open Finset QM Real Numerics
noncomputable section
namespace O
lemma sturm {v R : ℝ → ℝ} (hv : Continuous v) (hR : Test R) (l N : ℕ) (r k k' w : ℕ → ℝ) (r0 : r 0=0) (kN : 0 ≤ k N)
  (mo : ∀ i < N, 0 ≤ r i ∧ r i < r (i+1)) (hw : ∀ i < N, ∀ x∈Set.Icc (r i) (r (i+1)), w i ≤ v x) (tl : ∀ x, r N ≤ x → 0 ≤ v x)
  (nd : ∀ i < N, k' i=k i ∨ R (r i)=0)
  (ck : ∀ i < N, max (k' i+k' i^2) (k (i+1)+k (i+1)^2)+max (r i*((k (i+1)-k' i)/(r (i+1)-r i))) (r (i+1)*((k (i+1)-k' i)/(r (i+1)-r i))) ≤ l*(l+1)+2*min (r i^2*w i) (r (i+1)^2*w i)) :
  0 ≤ radialEnergy (fun _ => 1) v l R := by
  have c1 := hR.smooth.continuous; have c2 := hR.smooth.continuous_deriv (by simp)
  --> c1 : Continuous R;  c2 : Continuous (deriv R)
  let E := fun r => 1*((r^2*deriv R r^2+l*(l+1)*R r^2)/2)+r^2*v r*R r^2
  have cE : Continuous E := by simp only [E]; /-> ⊢ Continuous fun r => 1 * ((r ^ 2 * deriv R r ^ 2 + ↑l * (↑l + 1) * R r ^ 2) / 2) + r ^ 2 * v r * R r ^ 2 -/ fun_prop
  have iE : Integrable E := cE.integrable_of_hasCompactSupport (.intro hR.compact fun x hx => by simp [E,image_eq_zero_of_notMem_tsupport hx,deriv_of_notMem_tsupport hx])
  have H : ∀ i ≤ N, 0 ≤ r i ∧ r i*k i*R (r i)^2/2≤∫ x in (0:ℝ)..r i, E x := by
    intro i; induction i with
    --> ⊢ 0 ≤ N → 0 ≤ r 0 ∧ r 0 * k 0 * R (r 0) ^ 2 / 2 ≤ ∫ (x : ℝ) in 0..r 0, E x
    | zero => simp [r0]
    | succ i ih =>
      --> i : ℕ;  ih : i ≤ N → 0 ≤ r i ∧ r i * k i * R (r i) ^ 2 / 2 ≤ ∫ (x : ℝ) in 0..r i, E x
      --> ⊢ i + 1 ≤ N → 0 ≤ r (i + 1) ∧ r (i + 1) * k (i + 1) * R (r (i + 1)) ^ 2 / 2 ≤ ∫ (x : ℝ) in 0..r (i + 1), E x
      intro h; obtain ⟨a,b⟩ := mo i h; refine ⟨by linarith,?_⟩
      --> h : i + 1 ≤ N;  a : 0 ≤ r i;  b : r i < r (i + 1)
      --> ⊢ r (i + 1) * k (i + 1) * R (r (i + 1)) ^ 2 / 2 ≤ ∫ (x : ℝ) in 0..r (i + 1), E x
      have c := ck i h
      --> c : max (k' i + k' i ^ 2) (k (i + 1) + k (i + 1) ^ 2) + max (r i * ((k (i + 1) - k' i) / (r (i + 1) - r i))) (r (i + 1) * ((k (i + 1) - k' i) / (r (i + 1) - r i))) ≤ ↑l * (↑l + 1) + 2 * min (r i ^ 2 * w i) (r (i + 1) ^ 2 * w i)
      generalize hs : (k (i+1)-k' i)/(r (i+1)-r i)=s at c
      --> s : ℝ;  hs : (k (i + 1) - k' i) / (r (i + 1) - r i) = s;  c : … + max (r i * s) (r (i + 1) * s) ≤ …
      have e : k (i+1)=k' i+s*(r (i+1)-r i) := by rw [← hs,div_mul_cancel₀ _ (by linarith)]; /-> ⊢ k (i + 1) = k' i + (k (i + 1) - k' i) -/ ring
      have D (x : ℝ) := (((hasDerivAt_id' x).fun_mul ((((hasDerivAt_id' x).sub_const (r i)).const_mul s).const_add (k' i))).fun_mul ((hR.smooth.differentiable (by simp) x).hasDerivAt.fun_pow 2)).div_const 2
      --> D : ∀ (x : ℝ), HasDerivAt (fun x => x * (k' i + s * (x - r i)) * R x ^ 2 / 2) (((1 * (k' i + s * (x - r i)) + x * (s * 1)) * R x ^ 2 + x * (k' i + s * (x - r i)) * (↑2 * R x ^ (2 - 1) * deriv R x)) / 2) x
      have := intervalIntegral.sub_le_integral_of_hasDeriv_right_of_le b.le (by fun_prop) (fun x _ => (D x).hasDerivWithinAt) iE.integrableOn (fun x ⟨x0,x1⟩ => by
        --> x : ℝ;  x✝ : x ∈ Set.Ioo (r i) (r (i + 1));  x0 : r i < x;  x1 : x < r (i + 1)
        --> ⊢ ((1 * (k' i + s * (x - r i)) + x * (s * 1)) * R x ^ 2 + x * (k' i + s * (x - r i)) * (↑2 * R x ^ (2 - 1) * deriv R x)) / 2 ≤ E x
        have p := hw i h x ⟨x0.le,x1.le⟩
        --> p : w i ≤ v x
        have q : (k' i+s*(x-r i))+(k' i+s*(x-r i))^2≤ max (k' i+k' i^2) (k (i+1)+k (i+1)^2) := by
          rw [e,le_max_iff]; by_contra! z
          --> z : k' i + k' i ^ 2 < k' i + s * (x - r i) + (k' i + s * (x - r i)) ^ 2 ∧ k' i + s * (r (i + 1) - r i) + (k' i + s * (r (i + 1) - r i)) ^ 2 < k' i + s * (x - r i) + (k' i + s * (x - r i)) ^ 2
          --> ⊢ False
          have := sub_pos.2 x0; have := sub_pos.2 x1; have := sub_pos.2 b
          --> this✝¹ : 0 < x - r i;  this✝ : 0 < r (i + 1) - x;  this : 0 < r (i + 1) - r i
          have o : 0≤ s^2*(x-r i)*(r (i+1)-x)*(r (i+1)-r i) := by positivity
          linarith [mul_lt_mul_of_pos_left z.1 (sub_pos.2 x1),mul_lt_mul_of_pos_left z.2 (sub_pos.2 x0)]
        have u : x*s≤ max (r i*s) (r (i+1)*s) := by rw [le_max_iff]; /-> ⊢ x * s ≤ r i * s ∨ x * s ≤ r (i + 1) * s -/ rcases le_total s 0 with z|z <;> [left;right] <;> nlinarith only [z,x0,x1]
        have t : min (r i^2*w i) (r (i+1)^2*w i) ≤ x^2*w i := by
          have A := pow_le_pow_left₀ a x0.le 2; have B := pow_le_pow_left₀ (a.trans x0.le) x1.le 2
          --> A : r i ^ 2 ≤ x ^ 2;  B : x ^ 2 ≤ r (i + 1) ^ 2
          rw [min_le_iff]; /-> ⊢ r i ^ 2 * w i ≤ x ^ 2 * w i ∨ r (i + 1) ^ 2 * w i ≤ x ^ 2 * w i -/ rcases le_total 0 (w i) with z|z <;> [left;right] <;> nlinarith only [z,A,B]
        simp only [E]; push_cast
        --> ⊢ (… + x * (k' i + s * (x - r i)) * (2 * R x ^ 1 * deriv R x)) / 2 ≤ 1 * ((x ^ 2 * deriv R x ^ 2 + ↑l * (↑l + 1) * R x ^ 2) / 2) + x ^ 2 * v x * R x ^ 2
        linear_combination R x^2/2*(q+u+2*t+c+2*x^2*p)+1/2*sq_nonneg (x*deriv R x-(k' i+s*(x-r i))*R x))
      --> this : r (i + 1) * (k' i + s * (r (i + 1) - r i)) * R (r (i + 1)) ^ 2 / 2 - r i * (k' i + s * (r i - r i)) * R (r i) ^ 2 / 2 ≤ ∫ (y : ℝ) in r i..r (i + 1), E y
      rw [← intervalIntegral.integral_add_adjacent_intervals (b := r i) iE.intervalIntegrable iE.intervalIntegrable]
      --> ⊢ r (i + 1) * k (i + 1) * R (r (i + 1)) ^ 2 / 2 ≤ (∫ (x : ℝ) in 0..r i, E x) + ∫ (x : ℝ) in r i..r (i + 1), E x
      have j := (ih (by omega)).2
      --> j : r i * k i * R (r i) ^ 2 / 2 ≤ ∫ (x : ℝ) in 0..r i, E x
      rw [← e] at this; /-> this : r (i + 1) * k (i + 1) * R (r (i + 1)) ^ 2 / 2 - … ≤ ∫ (y : ℝ) in r i..r (i + 1), E y -/ rcases nd i h with z|z <;> simp only [z] at this j <;> linarith only [this,j]
  obtain ⟨a,b⟩ := H N le_rfl
  --> a : 0 ≤ r N;  b : r N * k N * R (r N) ^ 2 / 2 ≤ ∫ (x : ℝ) in 0..r N, E x
  change 0≤∫ x in Set.Ioi 0, E x
  rw [← intervalIntegral.integral_interval_add_Ioi (b := r N) iE.integrableOn iE.integrableOn]
  --> ⊢ 0 ≤ (∫ (x : ℝ) in 0..r N, E x) + ∫ (x : ℝ) in Set.Ioi (r N), E x ∂volume
  refine add_nonneg (le_trans (by positivity) b) (setIntegral_nonneg measurableSet_Ioi fun x hx => ?_)
  --> x : ℝ;  hx : x ∈ Set.Ioi (r N)  ⊢ 0 ≤ E x
  have := tl x (le_of_lt hx); simp only [E]; /-> this : 0 ≤ v x  ⊢ 0 ≤ 1 * ((x ^ 2 * deriv R x ^ 2 + ↑l * (↑l + 1) * R x ^ 2) / 2) + x ^ 2 * v x * R x ^ 2 -/ positivity
lemma count {v : ℝ → ℝ} (hv : Continuous v) (C : Space) (N n : ℕ) (r : ℕ → ℝ) (nd : ℕ → ℕ → ℕ) (z : ∀ i < N, nd 7 i=0)
  (hn : ∑ l∈range 7, (2*l+1)*∑ i∈range N, (if nd l i=0 then 0 else 1) ≤ n)
  (h : ∀ l < 8, ∀ R, Test R → (∀ i < N, nd l i=0 ∨ R (r i)=0) → 0 ≤ radialEnergy (fun _ => 1) v l R) : FewBelow Test (form₁ fun x => v ‖x-C‖) 0 n := by
  refine IndexLE.of_conditions ((isL2Form_form₁ (v := fun _ => 0) (by fun_prop)).test).toIsSubspace ((range 7).sigma fun l => Icc (-l:ℤ) l×ˢ{i∈range N | nd l i≠0}) (fun a f => partialWave C a.1 a.2.1 f (r a.2.2)) (fun a _ t f g hf hg => ?_) (le_trans (le_of_eq ?_) hn) fun f hf k => ?_
  --> a : (_ : ℕ) × ℤ × ℕ;  x✝ : a ∈ (range 7).sigma fun l => Icc (-↑l) ↑l ×ˢ {i ∈ range N | nd l i ≠ 0}
  --> t : ℝ;  f g : Space → ℝ;  hf : Test f;  hg : Test g
  --> ⊢ (fun f => partialWave C a.fst a.snd.1 f (r a.snd.2)) (t • f + g) = t * (fun f => partialWave C a.fst a.snd.1 f (r a.snd.2)) f + (fun f => partialWave C a.fst a.snd.1 f (r a.snd.2)) g
  · have := hf.smooth.continuous; have := hg.smooth.continuous
    --> this✝ : Continuous f;  this : Continuous g
    simp only [partialWave,Pi.add_apply,Pi.smul_apply,smul_eq_mul,mul_add,mul_left_comm _ t]
    --> ⊢ ∫ (ω : Space), t * (solidHarmonic a.fst a.snd.1 ω * f (C + r a.snd.2 • ω)) + solidHarmonic a.fst a.snd.1 ω * g (C + r a.snd.2 • ω) ∂solidAngle = t * ∫ (ω : Space), solidHarmonic a.fst a.snd.1 ω * f (C + r a.snd.2 • ω) ∂solidAngle + ∫ (ω : Space), solidHarmonic a.fst a.snd.1 ω * g (C + r a.snd.2 • ω) ∂solidAngle
    rw [integral_add,integral_const_mul] <;> exact integrable_solidAngle (by fun_prop)
  --> ⊢ #((range 7).sigma fun l => Icc (-↑l) ↑l ×ˢ {i ∈ range N | nd l i ≠ 0}) = ∑ l ∈ range 7, (2 * l + 1) * ∑ i ∈ range N, if nd l i = 0 then 0 else 1
  · rw [card_sigma]; refine sum_congr rfl fun l _ => ?_
    --> l : ℕ;  x✝ : l ∈ range 7
    --> ⊢ #(Icc (-↑l) ↑l ×ˢ {i ∈ range N | nd l i ≠ 0}) = (2 * l + 1) * ∑ i ∈ range N, if nd l i = 0 then 0 else 1
    rw [card_product,card_filter,Int.card_Icc]; congr 1; omega; /-> ⊢ (∑ i ∈ range N, if nd l i ≠ 0 then 1 else 0) = ∑ i ∈ range N, if nd l i = 0 then 0 else 1 -/ simp only [ite_not]
  --> f : Space → ℝ;  hf : Test f
  --> k : ∀ a ∈ (range 7).sigma fun l => Icc (-↑l) ↑l ×ˢ {i ∈ range N | nd l i ≠ 0}, partialWave C a.fst a.snd.1 f (r a.snd.2) = 0
  --> ⊢ 0 ≤ form₁ (fun x => v ‖x - C‖) f f - 0 * ∫ (x : Space), f x ^ 2
  have := sum_radialEnergy_le (w := fun _ => 1) (v := v) C 7 hf (by simp) (Continuous.locallyIntegrable (by fun_prop)) (Continuous.locallyIntegrable (by fun_prop)) (by fun_prop) hv.measurable fun R hR => h 7 (by omega) R hR fun i hi => .inl (z i hi)
  --> this : ∑ l ∈ range 7, ∑ m ∈ Icc (-↑l) ↑l, radialEnergy (fun x => 1) v l (partialWave C l m f) ≤ ∫ (x : Space), 1 * (gradSq f x / 2) + v ‖x - C‖ * f x ^ 2
  refine le_trans (sum_nonneg fun l hl => sum_nonneg fun m hm => h l (by grind) _ (test_partialWave hf ..) fun i hi => or_iff_not_imp_left.2 fun c => k ⟨l,m,i⟩ (by simp only [mem_sigma,mem_product,mem_filter]; exact ⟨hl,hm,mem_range.2 hi,c⟩)) (this.trans_eq ?_)
  --> ⊢ ∫ (x : Space), 1 * (gradSq f x / 2) + v ‖x - C‖ * f x ^ 2 = …
  simp [form₁,gradSq,sq,sum_div]
lemma gl (c : ℝ) {t a b x : ℝ} (ht : 0 ≤ t) (ha : 0 ≤ a) (h : a ≤ x) (k : b≠0 → x ≤ b) : min (c*exp (-t*a^2)) (if b=0 then (if t=0 then c else 0) else c*exp (-t*b^2)) ≤ c*exp (-t*x^2) := by
  have hx := ha.trans h
  --> hx : 0 ≤ x
  rcases le_total c 0 with z|z
  --> z : c ≤ 0
  · exact min_le_of_left_le (mul_le_mul_of_nonpos_left (by simp only [neg_mul]; gcongr) z)
  --> z : 0 ≤ c
  apply min_le_of_right_le; split_ifs with p q
  --> p : b = 0;  q : t = 0  ⊢ c ≤ c * rexp (-t * x ^ 2)
  · simp [q]
  --> p : b = 0;  q : ¬t = 0  ⊢ 0 ≤ c * rexp (-t * x ^ 2)
  · positivity
  --> p : ¬b = 0  ⊢ c * rexp (-t * b ^ 2) ≤ c * rexp (-t * x ^ 2)
  · have := k p; simp only [neg_mul]; /-> this : x ≤ b  ⊢ c * rexp (-(t * b ^ 2)) ≤ c * rexp (-(t * x ^ 2)) -/ gcongr
lemma emb {N o n : ℕ} (h : o+n ≤ N) (X G : ℕ → ℕ → ℝ) : ∑ k∈range N, ∑ l∈range N, (if o ≤ k ∧ k < o+n then if o ≤ l ∧ l < o+n then X (k-o) (l-o) else 0 else 0)*G k l=∑ k∈range n, ∑ l∈range n, X k l*G (o+k) (o+l) := by
  have (f : ℕ → ℝ) : ∑ k∈range N, (if o ≤ k ∧ k < o+n then f k else 0)=∑ k∈range n, f (o+k) := by
    rw [← sum_filter,show {k∈range N | o ≤ k ∧ k < o+n}=Ico o (o+n) by grind,sum_Ico_eq_sum_range]; /-> ⊢ ∑ k ∈ range (o + n - o), f (o + k) = ∑ k ∈ range n, f (o + k) -/ simp
  simp only [ite_mul,zero_mul,sum_ite_irrel,sum_const_zero,this,Nat.add_sub_cancel_left]
end O
end
end

-- Module One
def One.Facts : Prop :=
  (∀ «g» : ℕ, «g» < (4 : ℕ) → (∀ «k» : ℕ, «k» < (Numerics.«ny») → (((Numerics.«vt» «g» «k») < (7 : ℕ)) ∧ (∀ «j» : ℕ, «j» < (Numerics.«bn» (Numerics.«vb» «g» «k»)) → (((Numerics.«vi» «g» «k» «j») < (Numerics.«nE»)) ∧ (((Numerics.«Tm» (Numerics.«eT» (Numerics.«vi» «g» «k» … (the rest restates the numerics in Lean)
section
open Finset QM Real Numerics
noncomputable section
namespace O
def Ve (g k : ℕ) (x : Space) : ℝ := ∑ j∈range (bn (vb g k)), bc (vb g k) j*Op (vt g k) (be (vb g k) j) x
def Qf (m : ℕ) (f g : Space → ℝ) := mth m*form₁ (fun _ => 0) f g+∫ x, Vm m x*(f x*g x)
lemma fs (n : ℕ) (c : ℕ → ℝ) (u : ℕ → Space → ℝ) : (∑ i∈range n, c i•u i)=fun x => ∑ i∈range n, c i*u i x := by ext; /-> x✝ : Space  ⊢ (∑ i ∈ range n, c i • u i) x✝ = ∑ i ∈ range n, c i * u i x✝ -/ simp
lemma lin {Q} (h : IsForm Trial Q) {n : ℕ} (c : ℕ → ℝ) {u : ℕ → Space → ℝ} (hu : ∀ i < n, Trial (u i)) {f} (hf : Trial f) : Q (fun x => ∑ i∈range n, c i*u i x) f=∑ i∈range n, c i*Q (u i) f := by
  rw [h.symm _ _ (trS hu) hf]
  --> ⊢ (Q f fun x => ∑ i ∈ range n, c i * u i x) = ∑ i ∈ range n, c i * Q (u i) f
  induction n with
  --> hu : ∀ i < 0, Trial (u i)
  --> ⊢ (Q f fun x => ∑ i ∈ range 0, c i * u i x) = ∑ i ∈ range 0, c i * Q (u i) f
  | zero => have := h.linear f hf 1 0 0 h.zero h.zero; simp at this ⊢; /-> this : Q f 0 = 0  ⊢ (Q f fun x => 0) = 0 -/ exact this
  | succ n ih =>
    --> ih : (∀ i < n, Trial (u i)) → (Q f fun x => ∑ i ∈ range n, c i * u i x) = ∑ i ∈ range n, c i * Q (u i) f
    --> hu : ∀ i < n + 1, Trial (u i)
    --> ⊢ (Q f fun x => ∑ i ∈ range (n + 1), c i * u i x) = ∑ i ∈ range (n + 1), c i * Q (u i) f
    simp only [sum_range_succ_comm]; rw [← ih (by grind),h.symm (u n) f (hu n (by omega)) hf]
    --> ⊢ (Q f fun x => c n * u n x + ∑ i ∈ range n, c i * u i x) = c n * Q f (u n) + Q f fun x => ∑ i ∈ range n, c i * u i x
    exact h.linear f hf _ (u n) _ (hu n (by omega)) (trS (by grind))
lemma sqr {Q} (h : IsForm Trial Q) (t : ℝ) {u f : Space → ℝ} (hu : Trial u) (hf : Trial f) : Q (t•u+f) (t•u+f)=t^2*Q u u+2*t*Q u f+Q f f := by
  have c := h.closed t _ _ hu hf
  --> c : Trial (t • u + f)
  rw [h.linear _ c _ _ _ hu hf,h.symm _ _ c hu,h.symm _ _ c hf,h.linear _ hu _ _ _ hu hf,h.linear _ hf _ _ _ hu hf,h.symm f u hf hu]; /-> ⊢ t * (t * Q u u + Q u f) + (t * Q u f + Q f f) = t ^ 2 * Q u u + 2 * t * Q u f + Q f f -/ ring
lemma ipF : IsForm Trial ip := by unfold ip; simpa using isForm_potential (W := fun _ : Space => 1) (by fun_prop)
variable (G : Gr.Facts)
include G
lemma QF {m} (h : m < 7) : IsForm Trial (Qf m) := ((isL2Form_form₁ (v := fun _ => 0) (by fun_prop)).toIsForm.mul _).add (isForm_potential (tV G h).weight)
lemma Op0 (i) : Op 0 i=bf i := by ext; /-> x✝ : Space  ⊢ Op 0 i x✝ = bf i x✝ -/ simp [Op,V0 G,G.2.2.2.1.2.2.2.2]
variable (F : One.Facts)
include F
lemma tOp {g k} (hg : g < 4) (hk : k < ny) (j) (hj : j < bn (vb g k)) : Trial (Op (vt g k) (be (vb g k) j)) := by
  obtain ⟨a,b,c,-⟩ := (F.1 g hg k hk).2 j hj; /-> a : vi g k j < nE;  b : Tm (eT (vi g k j)) = vt g k;  c : ei (vi g k j) = be (vb g k) j -/ simpa only [b,c] using tO G a
lemma tVe {g} (hg : g < 4) (k) (hk : k < ny) : Trial (Ve g k) := trS (tOp G F hg hk)
lemma vv (g h) {k l} (hk : k < ny) (hl : l < ny) (hg : 2*g < 4 := by omega) (hh : h < 4 := by omega) : VV g k h l=ip (Ve (2*g) k) (Ve h l) := by
  rw [ipc]; refine Eq.trans (sc fun j hj => congrArg _ ?_) (ipS (tOp G F hh hl) (tVe G F hg k hk)).symm
  --> j : ℕ;  hj : j < bn (vb h l)  ⊢ EV (vi h l j) g k = ip (Op (vt h l) (be (vb h l) j)) (Ve (2 * g) k)
  rw [ipc]; refine Eq.trans (sc fun i hi => congrArg _ ?_) (ipS (tOp G F hg hk) (tOp G F hh hl j hj)).symm
  --> i : ℕ;  hi : i < bn (vb (2 * g) k)
  --> ⊢ GE (vi h l j) (vi (2 * g) k i) = ip (Op (vt (2 * g) k) (be (vb (2 * g) k) i)) (Op (vt h l) (be (vb h l) j))
  obtain ⟨a,b,c,-⟩ := (F.1 h hh l hl).2 j hj; obtain ⟨d,e,f,-⟩ := (F.1 _ hg k hk).2 i hi
  --> a : vi h l j < nE;  b : Tm (eT (vi h l j)) = vt h l;  c : ei (vi h l j) = be (vb h l) j
  --> d : vi (2 * g) k i < nE;  e : Tm (eT (vi (2 * g) k i)) = vt (2 * g) k
  --> f : ei (vi (2 * g) k i) = be (vb (2 * g) k) i
  rw [ge G a d,b,c,e,f,ipc]
lemma send {g h k} (hg : g < 4) (hk : k < ny) (e : vb h k=vb g k) (z : vt h k=0) {f} (hf : Trial f) : Qf (vt g k) (Ve h k) f=ip (Ve g k) f := by
  obtain ⟨m,p⟩ := F.1 g hg k hk
  --> m : vt g k < 7
  --> p : ∀ j < bn (vb g k), vi g k j < nE ∧ Tm (eT (vi g k j)) = vt g k ∧ ei (vi g k j) = be (vb g k) j ∧ 0 < ba (be (vb g k) j)
  have t (j hj) : Trial (bf (be (vb g k) j)) := trial_gto (p j hj).2.2.2
  unfold Ve; rw [ipS (tOp G F hg hk) hf,e,z]; simp only [Op0 G]; rw [lin (QF G m) _ t hf]; refine sc fun j hj => congrArg _ ?_
  --> j : ℕ;  hj : j < bn (vb g k)
  --> ⊢ Qf (vt g k) (bf (be (vb g k) j)) f = ip (Op (vt g k) (be (vb g k) j)) f
  have a := t j hj; have : Trial (lap (bf (be (vb g k) j))) := trial_lap_gto (p j hj).2.2.2; have := tV G m
  --> a : Trial (bf (be (vb g k) j));  this : Tempered (Vm (vt g k))
  rw [Qf,green₁ (h := fun x => -lap (bf (be (vb g k) j)) x/2) [] (by fun_prop) a hf (by fun_prop) (fun _ _ => contDiff_gto.contDiffAt) (by simp),← integral_const_mul,← integral_add (by fun_prop) (by fun_prop)]
  --> ⊢ ∫ (a : Space), mth (vt g k) * (-lap (bf (be (vb g k) j)) a / 2 * f a) + Vm (vt g k) a * (bf (be (vb g k) j) a * f a) = ip (Op (vt g k) (be (vb g k) j)) f
  simp only [ip,Op,add_mul,mul_assoc]
lemma crude (A) (hA : A < 3) {f} (hf : Trial f) : 0 ≤ Qf (A+1) f f+∑ c∈range (cn A), ip (Ve 0 (cs A+c)) f^2 := by
  have ⟨_,⟨r0,rN,rm⟩,f3,f4,_⟩ := F
  --> left✝ : ∀ g < 4, ∀ k < ny, vt g k < 7 ∧ ∀ j < bn (vb g k), vi g k j < nE ∧ Tm (eT (vi g k j)) = vt g k ∧ ei (vi g k j) = be (vb g k) j ∧ 0 < ba (be (vb g k) j)
  --> r0 : sr 0 = 0;  rN : 0 ≤ sr 8000;  rm : ∀ i < 8000, 0 ≤ sr i ∧ sr i < sr (i + 1)
  --> f4 : ∀ A < 3, cs A + cn A ≤ ny ∧ (∀ i < cn A, yt (cs A + i) = A + 1) ∧ psd (cn A) fun i j => -VV 0 (cs A + i) 3 (cs A + j) - ↑(if i = j then 1 else 0)
  --> right✝ : (ms 4 = ms 1 ∧ ms 2 = ms 1 + mn 1 ∧ ms 3 = ms 1 + (mn 1 + mn 2) ∧ mn 4 = mn 1 + mn 2 + mn 3 ∧ mth 4 = mth 1 + mth 2 + mth 3 ∧ 0 < delta) ∧ True
  obtain ⟨θ,z,tl,n7,hn,ck⟩ := f3 A hA; obtain ⟨le,ty,ps⟩ := f4 A hA
  --> θ : 0 < mth (A + 1);  z : ∀ j < mn (A + 1), mzi (ms (A + 1) + j) = A;  tl : 0 ≤ vlo A (sr 8000) 0
  --> n7 : ∀ i < 8000, snd0 A 7 i = 0
  --> hn : (∑ l ∈ range 7, (2 * l + 1) * ∑ i ∈ range 8000, if snd0 A l i = 0 then 0 else 1) ≤ cn A
  --> ck : ∀ l < 8, 0 ≤ sk A l 8000 ∧ ∀ i < 8000, max (skl A l i + skl A l i ^ 2) (sk A l (i + 1) + sk A l (i + 1) ^ 2) + max (sr i * ssl A l i) (sr (i + 1) * ssl A l i) ≤ ↑l * (↑l + 1) + 2 * min (sr i ^ 2 * sw A i) (sr (i + 1) ^ 2 * sw A i)
  --> le : cs A + cn A ≤ ny;  ty : ∀ i < cn A, yt (cs A + i) = A + 1
  --> ps : psd (cn A) fun i j => -VV 0 (cs A + i) 3 (cs A + j) - ↑(if i = j then 1 else 0)
  let v := fun r : ℝ => (∑ j∈range (mn (A+1)), mc (ms (A+1)+j)*exp (-me (ms (A+1)+j)*r^2))/mth (A+1)
  have cv : Continuous v := by simp only [v]; /-> ⊢ Continuous fun r => (∑ j ∈ range (mn (A + 1)), mc (ms (A + 1) + j) * rexp (-me (ms (A + 1) + j) * r ^ 2)) / mth (A + 1) -/ fun_prop
  have lo {a b x} (ha : 0 ≤ a) (h : a ≤ x) (k : b≠0 → x ≤ b) : vlo A a b ≤ v x := div_le_div_of_nonneg_right (sle fun j hj => gl _ (G.1 _ (by omega) j hj) ha h k) θ.le
  have c := count cv (ax (ZZ A)) 8000 (cn A) sr (snd0 A) n7 hn fun l hl R hR nd => sturm cv hR l 8000 sr (sk A l) (skl A l) (sw A) r0 (ck l hl).1 rm (fun i hi x hx => lo (rm i hi).1 hx.1 fun _ => hx.2) (fun x hx => tl.trans (lo rN hx (by simp))) (fun i hi => (nd i hi).imp_left fun h => if_pos h) (ck l hl).2
  --> c : FewBelow Test (form₁ fun x => v ‖x - ax (ZZ A)‖) 0 (cn A)
  have e (x) : v ‖x-ax (ZZ A)‖=(mth (A+1))⁻¹*Vm (A+1) x := by rw [inv_mul_eq_div]; /-> ⊢ v ‖x - ax (ZZ A)‖ = Vm (A + 1) x / mth (A + 1) -/ exact congrArg (·/mth (A+1)) (sc fun j hj => by rw [z j hj])
  simp only [e] at c
  --> c : FewBelow Test (form₁ fun x => (mth (A + 1))⁻¹ * Vm (A + 1) x) 0 (cn A)
  have := tV G (m := A+1) (by omega)
  --> this : Tempered (Vm (A + 1))
  have s (i) (h : i < cn A) {f} (hf : Trial f) : Qf (A+1) (Ve 3 (cs A+i)) f=ip (Ve 0 (cs A+i)) f := by
    rw [← send G F (g := 0) (h := 3) (by omega) (by omega) rfl rfl hf,← ty i h]; /-> ⊢ Qf (yt (cs A + i)) (Ve 3 (cs A + i)) f = Qf (vt 0 (cs A + i)) (Ve 3 (cs A + i)) f -/ rfl
  have t (i) (h : i < cn A) := tVe G F (g := 3) (by omega) (cs A+i) (by omega)
  --> t : ∀ i < cn A, Trial (Ve 3 (cs A + i))
  refine ((QF G (m := A+1) (by omega)).finite_rank_le (d := fun _ => 1) (IndexLE.mono (fewBelow_trial (by fun_prop) c) fun f hf => ⟨hf,fun h => (mul_nonneg θ.le h).trans_eq ?_⟩) t (by simp) (psd_congr ps fun i hi j hj => ?_) f hf).trans_eq (congrArg _ (sc fun i h => by rw [s i h hf,div_one]))
  --> hf✝ : Trial f✝
  --> h : 0 ≤ form₁ (fun x => (mth (A + 1))⁻¹ * Vm (A + 1) x) f f - 0 * ∫ (x : Space), f x ^ 2
  --> ⊢ mth (A + 1) * (form₁ (fun x => (mth (A + 1))⁻¹ * Vm (A + 1) x) f f - 0 * ∫ (x : Space), f x ^ 2) = Qf (A + 1) f f
  · rw [Qf,form₁_self (by fun_prop) hf,form₁_self (by fun_prop) hf]; /-> ⊢ mth (A + 1) * (((∫ (x : Space), gradSq f x) / 2 + ∫ (x : Space), (mth (A + 1))⁻¹ * Vm (A + 1) x * f x ^ 2) - 0 * ∫ (x : Space), f x ^ 2) = mth (A + 1) * ((∫ (x : Space), gradSq f x) / 2 + ∫ (x : Space), 0 * f x ^ 2) + ∫ (x : Space), Vm (A + 1) x * (f x * f x) -/ simp [mul_assoc,integral_const_mul,sq,mul_add,θ.ne']
  --> i : ℕ;  hi : i < cn A;  j : ℕ;  hj : j < cn A
  --> ⊢ -VV 0 (cs A + i) 3 (cs A + j) - ↑(if i = j then 1 else 0) = -Qf (A + 1) (Ve 3 (cs A + i)) (Ve 3 (cs A + j)) - if i = j then 1 else 0
  · rw [s i hi (t j hj),vv G F 0 3 (by omega) (by omega)]; /-> ⊢ -ip (Ve (2 * 0) (cs A + i)) (Ve 3 (cs A + j)) - ↑(if i = j then 1 else 0) = -ip (Ve 0 (cs A + i)) (Ve 3 (cs A + j)) - if i = j then 1 else 0 -/ simp
omit G in
lemma V4 (x) : Vm 4 x=Vm 1 x+Vm 2 x+Vm 3 x := by
  obtain ⟨a,b,c,d,-⟩ := F.2.2.2.2.1; unfold Vm; rw [a,b,c,d,sum_range_add,sum_range_add]; /-> a : ms 4 = ms 1;  b : ms 2 = ms 1 + mn 1;  c : ms 3 = ms 1 + (mn 1 + mn 2);  d : mn 4 = mn 1 + mn 2 + mn 3  ⊢ (long) -/ simp only [add_assoc]
theorem fine {f} (hf : Trial f) : quad ny KK (fun k => ip (Ve 0 k) f) ≤ Qf 4 f f+delta*ip f f := by
  have ⟨_,_,_,f4,⟨_,_,_,_,th,dp⟩,_⟩ := F
  --> left✝⁶ : ∀ g < 4, ∀ k < ny, vt g k < 7 ∧ ∀ j < bn (vb g k), vi g k j < nE ∧ Tm (eT (vi g k j)) = vt g k ∧ ei (vi g k j) = be (vb g k) j ∧ 0 < ba (be (vb g k) j)
  --> left✝⁵ : sr 0 = 0 ∧ 0 ≤ sr 8000 ∧ ∀ i < 8000, 0 ≤ sr i ∧ sr i < sr (i + 1)
  --> f4 : ∀ A < 3, cs A + cn A ≤ ny ∧ (∀ i < cn A, yt (cs A + i) = A + 1) ∧ psd (cn A) fun i j => -VV 0 (cs A + i) 3 (cs A + j) - ↑(if i = j then 1 else 0)
  --> left✝³ : ms 4 = ms 1;  left✝² : ms 2 = ms 1 + mn 1;  left✝¹ : ms 3 = ms 1 + (mn 1 + mn 2)
  --> left✝ : mn 4 = mn 1 + mn 2 + mn 3;  th : mth 4 = mth 1 + mth 2 + mth 3;  dp : 0 < delta
  --> right✝ : True
  have t0 := tVe G F (g := 0) (by omega); have t1 := tVe G F (g := 1) (by omega); have t2 := tVe G F (g := 2) (by omega)
  --> t0 : ∀ k < ny, Trial (Ve 0 k);  t1 : ∀ k < ny, Trial (Ve 1 k);  t2 : ∀ k < ny, Trial (Ve 2 k)
  set y := fun k => ip (Ve 0 k) f
  --> ⊢ quad ny KK y ≤ Qf 4 f f + delta * ip f f
  let u := fun x => ∑ k∈range ny, y k*Ve 1 k x
  have tu : Trial u := trS t1
  let ρ := fun k => (-1:ℝ)•(fun x => ∑ j∈range ny, Lam k j*Ve 0 j x)+Ve 2 k
  have tρ (k) (h : k < ny) : Trial (ρ k) := ipF.closed _ _ _ (trS t0) (t2 k h)
  have iρ (k) (h : k < ny) {g} (hg : Trial g) : ip (ρ k) g=ip (Ve 2 k) g-∑ j∈range ny, Lam k j*ip (Ve 0 j) g := by
    rw [ipc,ipF.linear _ hg _ _ _ (trS t0) (t2 k h),ipc g,ipc g,ipS t0 hg]; /-> ⊢ -1 * ∑ i ∈ range ny, Lam k i * ip (Ve 0 i) g + ip (Ve 2 k) g = … -/ ring
  let r := fun x => ∑ k∈range ny, y k*ρ k x
  have tr : Trial r := trS tρ
  have td := ipF.closed (-1) _ _ tu hf
  --> td : Trial (-1 • u + f)
  have a := sum_nonneg fun A (h : A∈range 3) => crude G F A (mem_range.1 h) td
  --> a : 0 ≤ ∑ i ∈ range 3, (Qf (i + 1) (-1 • u + f) (-1 • u + f) + ∑ c ∈ range (cn i), ip (Ve 0 (cs i + c)) (-1 • u + f) ^ 2)
  have q4 {f} (hf : Trial f) : ∑ A∈range 3, Qf (A+1) f f=Qf 4 f f := by
    have := tV G (m := 1) (by omega); have := tV G (m := 2) (by omega); have := tV G (m := 3) (by omega)
    --> this✝¹ : Tempered (Vm 1);  this✝ : Tempered (Vm 2);  this : Tempered (Vm 3)
    simp only [sum_range_succ,sum_range_zero,Qf,V4 F,th,add_mul]; rw [integral_add (by fun_prop) (by fun_prop),integral_add (by fun_prop) (by fun_prop)]; ring
  rw [sum_add_distrib,q4 td,sqr (QF G (by omega)) _ tu hf] at a
  --> a : 0 ≤ (-1) ^ 2 * Qf 4 u u + 2 * -1 * Qf 4 u f + Qf 4 f f + ∑ x ∈ range 3, ∑ c ∈ range (cn x), ip (Ve 0 (cs x + c)) (-1 • u + f) ^ 2
  have b : 0 ≤ ip (delta•f+r) (delta•f+r) := integral_nonneg fun _ => mul_self_nonneg _
  rw [sqr ipF _ hf tr,ipc f r] at b
  --> b : 0 ≤ delta ^ 2 * ip f f + 2 * delta * ip r f + ip r r
  have s {g} (hg : Trial g) : Qf 4 u g=∑ k∈range ny, y k*ip (Ve 2 k) g := by
    rw [lin (QF G (by omega)) _ t1 hg]; /-> ⊢ ∑ i ∈ range ny, y i * Qf 4 (Ve 1 i) g = ∑ k ∈ range ny, y k * ip (Ve 2 k) g -/ exact sc fun k h => congrArg _ (send G F (g := 2) (h := 1) (by omega) h rfl rfl hg)
  have e1 : ip r f=Qf 4 u f-quad ny Lam y := by
    rw [s hf,ipS tρ hf,quad,← sum_sub_distrib]; refine sc fun k h => ?_; rw [iρ k h hf]; /-> k : ℕ;  h : k < ny  ⊢ y k * (ip (Ve 2 k) f - ∑ j ∈ range ny, Lam k j * ip (Ve 0 j) f) = y k * ip (Ve 2 k) f - ∑ j ∈ range ny, y k * Lam k j * y j -/ simp only [mul_sub,mul_sum,mul_assoc,y]
  have e2 : Qf 4 u u=quad ny (fun k l => VV 1 k 1 l) y := by
    rw [s tu]; refine sc fun k h => ?_; rw [ipc,ipS t1 (t2 k h),mul_sum]; refine sc fun l c => ?_
    --> k : ℕ;  h : k < ny;  l : ℕ;  c : l < ny
    --> ⊢ y k * (y l * ip (Ve 1 l) (Ve 2 k)) = y k * (fun k l => VV 1 k 1 l) k l * y l
    beta_reduce; rw [vv G F 1 1 h c,ipc]; /-> ⊢ y k * (y l * ip (Ve 2 k) (Ve 1 l)) = y k * ip (Ve (2 * 1) k) (Ve 1 l) * y l -/ ring
  have rg (g) (hg : g < 4 ∧ g≠1) {k l} (h : k < ny) (c : l < ny) : RG g k l=ip (Ve g k) (ρ l) := by
    rw [ipc,iρ l c (tVe G F hg.1 k h),RG,if_neg hg.2,vv G F 1 g c h]; /-> ⊢ ip (Ve (2 * 1) l) (Ve g k) - ∑ j ∈ range ny, Lam l j * VV 0 j g k = ip (Ve 2 l) (Ve g k) - ∑ j ∈ range ny, Lam l j * ip (Ve 0 j) (Ve g k) -/ exact congrArg _ (sc fun j d => by rw [vv G F 0 g d h])
  have e3 : ip r r=quad ny (fun k l => RG 2 k l-∑ j∈range ny, Lam k j*RG 0 j l) y := by
    rw [ipS tρ tr]; refine sc fun k h => ?_; rw [ipc,ipS tρ (tρ k h),mul_sum]; refine sc fun l c => ?_
    --> k : ℕ;  h : k < ny;  l : ℕ;  c : l < ny
    --> ⊢ y k * (y l * ip (ρ l) (ρ k)) = y k * (fun k l => RG 2 k l - ∑ j ∈ range ny, Lam k j * RG 0 j l) k l * y l
    beta_reduce; rw [rg 2 (by omega) h c,sc fun j d => by rw [rg 0 (by omega) d c],ipc,iρ k h (tρ l c)]; /-> ⊢ y k * (y l * (ip (Ve 2 k) (ρ l) - ∑ j ∈ range ny, Lam k j * ip (Ve 0 j) (ρ l))) = y k * (ip (Ve 2 k) (ρ l) - ∑ i ∈ range ny, Lam k i * ip (Ve 0 i) (ρ l)) * y l -/ ring
  have e4 (c) (h : c < ny) : ip (Ve 0 c) ((-1:ℝ)•u+f)^2=quad ny (fun k l => Ec c k*Ec c l) y := by
    have : ip (Ve 0 c) ((-1:ℝ)•u+f)=∑ k∈range ny, Ec c k*y k := by
      rw [ipF.linear _ (t0 c h) _ _ _ tu hf,ipc,ipS t1 (t0 c h),sc fun k d => by rw [ipc,← vv G F 0 1 h d,mul_comm]]
      --> ⊢ -1 * ∑ i ∈ range ny, VV 0 c 1 i * y i + ip (Ve 0 c) f = ∑ k ∈ range ny, Ec c k * y k
      simp [Ec,sub_mul,h,y]; /-> ⊢ -∑ x ∈ range ny, VV 0 c 1 x * ip (Ve 0 x) f + ip (Ve 0 c) f = ip (Ve 0 c) f - ∑ x ∈ range ny, VV 0 c 1 x * ip (Ve 0 x) f -/ ring
    rw [this,sq,sum_mul_sum]; /-> ⊢ ∑ i ∈ range ny, ∑ j ∈ range ny, Ec c i * y i * (Ec c j * y j) = quad ny (fun k l => Ec c k * Ec c l) y -/ exact sc fun _ _ => sc fun _ _ => by ring
  rw [sc fun A hA => sc fun c hc => e4 (cs A+c) (by have := (f4 A hA).1; omega)] at a
  --> a : 0 ≤ … + ∑ i ∈ range 3, ∑ i_1 ∈ range (cn i), quad ny (fun k l => Ec (cs i + i_1) k * Ec (cs i + i_1) l) y
  unfold KK; simp only [div_eq_inv_mul]; rw [quad_sub,quad_sub,quad_sub,quad_mul,quad_mul,← e3,← e2]; simp only [quad_sum]
  --> ⊢ 2 * quad ny Lam y - Qf 4 u u - ∑ x ∈ range 3, ∑ a ∈ range (cn x), quad ny (fun i j => Ec (cs x + a) i * Ec (cs x + a) j) y - delta⁻¹ * ip r r ≤ Qf 4 f f + delta * ip f f
  have : 0 ≤ delta*ip f f+2*ip r f+delta⁻¹*ip r r := (div_nonneg b dp.le).trans_eq (by field_simp)
  linarith only [a,this,e1]
end O
end
end

-- Module Pw
def Pw.Facts : Prop :=
  (((0 : ℝ) < (Numerics.«ww»)) ∧ (∀ «A» : ℕ, «A» < (3 : ℕ) → (∀ «j» : ℕ, «j» < (3 : ℕ) → ((0 : ℝ) < (Numerics.«rv» «A» «j»))))) ∧
  (∀ «A» : ℕ, «A» < (3 : ℕ) → (∀ «i» : ℕ, «i» < (15500 : ℕ) → ((-(Numerics.«kap» «A»)) ≤ ((Numerics.«Pv» «A» (Numerics.«me1» «i») (Numerics.«me1» … (the rest restates the numerics in Lean)
section
open Finset QM Real Numerics
noncomputable section
namespace O
lemma one {r R x n f P} (h : Minorant r n f P) (h0 : 0 ≤ r) (hx : 0 < x) (a : r ≤ x) (b : R=0 ∨ x ≤ R) : P r R 0+∑ k∈range n, min 0 (P r R (k+1)) ≤ f x :=
  Minorant.le (g := fun i => if i=0 then r else R) (m := 1) h (by simp) one_pos h0 hx a b
def wS (r : ℝ) := 1/r-softCoulomb muL r+0.0002
def gsum (m : ℕ) (r : ℝ) := ∑ j∈range (mn m), mc (ms m+j)*exp (-me (ms m+j)*r^2)
lemma pw1 (G : Gr.Facts) (F : Pw.Facts) {A} (hA : A < 3) {r} (hr : 0 < r) : gsum (A+1) r ≤ kap A+0.000000405/r^2-ZQ A/r+∑ j∈range 3, rq A j*softCoulomb (1/√(ww+rv A j)) r := by
  have z : me1 0=0 := by simp [me1]
  have := Minorant.le (g := me1) (P := Pv A) (n := 3) (((minorant_poles _ _ (by norm_num)).add (.sum fun j _ => minorant_soft _ _)).add (.sum fun j hj => minorant_gaussian _ (G.1 _ (by omega) j hj))) (F.2.1 A hA) (by norm_num) z.ge hr (z ▸ hr.le) (.inl (by simp [me1]))
  --> this : -kap A ≤ 405e-9 / r ^ 2 + -ZQ A / r + ∑ j ∈ range 3, rq A j * softCoulomb (1 / √(ww + rv A j)) r + ∑ j ∈ range (mn (A + 1)), -mc (ms (A + 1) + j) * rexp (-me (ms (A + 1) + j) * r ^ 2)
  simp only [gsum,neg_mul,sum_neg_distrib,neg_div] at this ⊢; /-> this : -kap A ≤ 405e-9 / r ^ 2 + -(ZQ A / r) + … + -∑ x ∈ range (mn (A + 1)), mc (ms (A + 1) + x) * rexp (-(me (ms (A + 1) + x) * r ^ 2))  ⊢ ∑ x ∈ range (mn (A + 1)), mc (ms (A + 1) + x) * rexp (-(me (ms (A + 1) + x) * r ^ 2)) ≤ … -/ linarith only [this]
lemma pw2 (G : Om.Facts) (F : Pw.Facts) {x : Space} (hr : 0<‖x‖) : 0 < wS ‖x‖ ∧ 1 ≤ T.om x*wS ‖x‖ := by
  have w : 0.0002 ≤ wS ‖x‖ := by unfold wS; /-> ⊢ 2e-4 ≤ 1 / ‖x‖ - softCoulomb muL ‖x‖ + 2e-4 -/ linarith [softCoulomb_le muL hr]
  have n (i) : 0 ≤ me2 i := by unfold me2; /-> ⊢ 0 ≤ if i = 0 then 0 else rexp (mesh2 i) -/ split_ifs <;> positivity
  refine ⟨by linarith,?_⟩
  --> ⊢ 1 ≤ T.om x * wS ‖x‖
  rw [T.om,← sum_range fun j => oc j*exp (-ot j*‖x‖^2)]
  --> ⊢ 1 ≤ (∑ i ∈ range oJ, oc i * rexp (-ot i * ‖x‖ ^ 2)) * wS ‖x‖
  rcases le_total ‖x‖ (me2 86829) with h|h
  --> h : ‖x‖ ≤ me2 86829
  · obtain ⟨i,hi,a,b⟩ := exists_mesh_cell me2 (by norm_num) ⟨by simp [me2],h⟩
    --> i : ℕ;  hi : i < 86829;  a : me2 i ≤ ‖x‖;  b : ‖x‖ ≤ me2 (i + 1)
    have p : omlo _ _ ≤ _ := one (P := Po) (n := 3) (.sum fun j hj => minorant_gaussian (oc j) (G.1 j hj)) (n i) hr a (.inr b)
    --> p : omlo (me2 i) (me2 (i + 1)) ≤ ∑ j ∈ range oJ, oc j * rexp (-ot j * ‖x‖ ^ 2)
    have q := one (P := Ps) (n := 2) ((minorant_poles 0 1 (by simp)).add (minorant_soft (-1) muL)) (n i) hr a (.inr b)
    --> q : Ps (me2 i) (me2 (i + 1)) 0 + ∑ k ∈ range 2, min 0 (Ps (me2 i) (me2 (i + 1)) (k + 1)) ≤ 0 / ‖x‖ ^ 2 + 1 / ‖x‖ + -1 * softCoulomb muL ‖x‖
    have k := F.2.2.1 i hi
    --> k : 1 ≤ omlo (me2 i) (me2 (i + 1)) * wlo (me2 i) (me2 (i + 1))
    have u : 0 < wlo (me2 i) (me2 (i+1)) := by unfold wlo; /-> ⊢ 0 < max 0 (Ps (me2 i) (me2 (i + 1)) 0 + ∑ k ∈ range 2, min 0 (Ps (me2 i) (me2 (i + 1)) (k + 1))) + 2e-4 -/ positivity
    refine k.trans (mul_le_mul_of_nonneg p (add_le_add (max_le (by linarith [softCoulomb_le muL hr]) (q.trans_eq (by ring))) le_rfl) (by nlinarith only [k,u]) (by linarith))
  --> h : me2 86829 ≤ ‖x‖
  have := F.2.2.2.1.trans (sle fun j hj => by simpa only [if_true] using gl (oc j) (b := 0) (G.1 j hj) (n _) h (by simp))
  --> this : 5000 ≤ ∑ i ∈ range oJ, oc i * rexp (-ot i * ‖x‖ ^ 2)
  nlinarith only [this,w]
lemma pw3 (G : Gr.Facts) (F : Pw.Facts) {x} (hx : 0 < x) : gsum 5 x^4+gsum 6 x^4 ≤ 1 := by
  have k (m) (hm : m < 7) {i R} (a : me3 i ≤ x) (b : R=0 ∨ x ≤ R) : gsum m x^4 ≤ cab m (me3 i) R^4 := by
    have this (s) : clo m s (me3 i) R≤ s*gsum m x := (one (P := Pc m s) (n := 3) (.sum fun j hj => minorant_gaussian _ (G.1 m hm j hj)) (by unfold me3; positivity) hx a b).trans_eq (by simp only [gsum,mul_sum,mul_assoc])
    rw [← Even.pow_abs (by decide)]; gcongr; /-> ⊢ |gsum m x| ≤ cab m (me3 i) R -/ exact abs_le'.2 ⟨le_max_of_le_right (by linarith [this (-1)]),le_max_of_le_left (by linarith [this 1])⟩
  rcases le_total x (me3 88000) with h|h
  --> h : x ≤ me3 88000
  · obtain ⟨i,hi,a,b⟩ := exists_mesh_cell me3 (by norm_num) ⟨by simp [me3,hx.le],h⟩
    --> i : ℕ;  hi : i < 88000;  a : me3 i ≤ x;  b : x ≤ me3 (i + 1)
    exact (add_le_add (k 5 (by omega) a (.inr b)) (k 6 (by omega) a (.inr b))).trans (F.2.2.2.2.1 i hi)
  --> h : me3 88000 ≤ x
  exact (add_le_add (k 5 (by omega) h (.inl rfl)) (k 6 (by omega) h (.inl rfl))).trans F.2.2.2.2.2.1
end O
end
end

-- Module Low
def Low.Facts : Prop :=
  ((((2 : ℕ) * (Numerics.«nM»)) ≤ (Numerics.«ny»)) ∧ ((((Numerics.«cs» (3 : ℕ)) + (Numerics.«cn» (3 : ℕ))) ≤ (Numerics.«ny»)) ∧ ((Numerics.«mth» (4 : ℕ)) ≤ (0.99999028 : ℝ)))) ∧
  (∀ «A» : ℕ, «A» < (2 : ℕ) → (((Numerics.«mth» ((5 : ℕ) + «A»)) = (0 : ℝ)) ∧ ((∀ «j» : ℕ, «j» < … (the rest restates the numerics in Lean)
section
open Finset QM Real Numerics
noncomputable section
namespace O
def vs (y : Space) : ℝ := ∑ A∈range 3, (∑ j∈range 3, rq A j*softCoulomb (1/√(ww+rv A j)) ‖y-ax (ZZ A)‖-ZQ A/‖y-ax (ZZ A)‖)
lemma wvs : Weight vs := by unfold vs; /-> ⊢ Weight fun y => ∑ A ∈ range 3, (∑ j ∈ range 3, rq A j * softCoulomb (1 / √(ww + rv A j)) ‖y - ax (ZZ A)‖ - ZQ A / ‖y - ax (ZZ A)‖) -/ fun_prop (disch := positivity)
theorem low (M : Om.Facts) (W : Two.Facts) (G : Gr.Facts) (F : One.Facts) (P : Pw.Facts) (L : Low.Facts) : LOW ≤ energyAt (2,5.2) := by
  obtain ⟨⟨l1,l2,θ⟩,lf,fin,ps,-⟩ := L
  --> l1 : 2 * nM ≤ ny;  l2 : cs 3 + cn 3 ≤ ny;  θ : mth 4 ≤ 0.99999028
  --> lf : ∀ A < 2, mth (5 + A) = 0 ∧ (∀ j < mn (5 + A), mzi (ms (5 + A) + j) = 5) ∧ (psd nM fun p q => ↑(if p = q then 1 else 0) - VV 0 (A * nM + p) 0 (A * nM + q)) ∧ ∀ p < nM, yt (A * nM + p) = 5 + A ∧ bn (A * nM + p) = pn (sh p) * hn (an p) ∧ ∀ j < bn (A * nM + p), ba (be (A * nM + p) j) = pe (pix (sh p) (j / hn (an p))) ∧ bzi (be (A * nM + p) j) = A ∧ ∀ k < 3, bl (be (A * nM + p) j) k = hm (an p) (j % hn (an p)) k
  --> fin : LOW ≤ 7 / 2 + 8 / (2 + 5.2) + 56 / 5.2 - 24e-3 - Jc / 2 - 16 * (1 / √(2 * π * ww) + ∑ A ∈ range 3, kap A + delta) + ∑ A ∈ range 2, Ca A - 2 * ∑ k ∈ range (cn 3), VV 0 (cs 3 + k) 0 (cs 3 + k)
  --> ps : psd ny fun k l => KK k l + Mx k l
  have t0 := tVe G F (g := 0) (by omega)
  --> t0 : ∀ k < ny, Trial (Ve 0 k)
  have wv := wvs
  --> wv : Weight vs
  have r3 (f : ℕ → ℝ) : ∑ A∈range 3, f A=f 0+f 1+f 2 := by simp [sum_range_succ]
  have lA {A} (h : A < 2) : A*nM+nM ≤ 2*nM := by interval_cases A <;> omega
  have h1 (u) (hu : Test u) : -(∑ A∈range 3, kap A+delta)*∫ y, u y^2 ≤ form₁ vs u u+∑ a∈range ny, ∑ b∈range ny, Mx a b*((∫ y, Ve 0 a y*u y)*∫ y, Ve 0 b y*u y) := by
    have a := fine G F hu.trial
    --> a : (quad ny KK fun k => ip (Ve 0 k) u) ≤ Qf 4 u u + delta * ip u u
    have b : 0 ≤ quad ny _ _ := ps fun k => ip (Ve 0 k) u
    --> b : 0 ≤ quad ny (fun k l => KK k l + Mx k l) fun i => ip (Ve 0 i) u
    rw [quad_add] at b
    --> b : 0 ≤ (quad ny KK fun i => ip (Ve 0 i) u) + quad ny Mx fun i => ip (Ve 0 i) u
    have e : ∑ a∈range ny, ∑ b∈range ny, Mx a b*((∫ y, Ve 0 a y*u y)*∫ y, Ve 0 b y*u y)=quad ny Mx fun k => ip (Ve 0 k) u := sc fun _ _ => sc fun _ _ => by simp only [ip]; /-> x✝³ : ℕ;  x✝² : x✝³ < ny;  x✝¹ : ℕ;  x✝ : x✝¹ < ny  ⊢ Mx x✝³ x✝¹ * ((∫ (y : Space), Ve 0 x✝³ y * u y) * ∫ (y : Space), Ve 0 x✝¹ y * u y) = (∫ (y : Space), Ve 0 x✝³ y * u y) * Mx x✝³ x✝¹ * ∫ (y : Space), Ve 0 x✝¹ y * u y -/ ring
    have := tV G (m := 4) (by omega)
    --> this : Tempered (Vm 4)
    have c : ∫ y, Vm 4 y*(u y*u y)≤∫ y, vs y*u y^2+∑ A∈range 3, (kap A*u y^2+0.000000405*(1/‖y-ax (ZZ A)‖^2*u y^2)) := by
      refine integral_mono_ae (by fun_prop) (by fun_prop) ?_
      --> ⊢ (fun y => Vm 4 y * (u y * u y)) ≤ᵐ[volume] fun y => …
      filter_upwards [ae_all_iff.2 fun A => volume.ae_ne (ax (ZZ A))] with y hy
      --> y : Space;  hy : ∀ (i : ℕ), y ≠ ax (ZZ i)  ⊢ Vm 4 y * (u y * u y) ≤ …
      rw [V4 F,← r3 fun A => Vm (A+1) y,vs,sum_mul,sum_mul,← sum_add_distrib]; refine sle fun A hA => ?_
      --> A : ℕ;  hA : A < 3
      --> ⊢ Vm (A + 1) y * (u y * u y) ≤ (∑ j ∈ range 3, rq A j * softCoulomb (1 / √(ww + rv A j)) ‖y - ax (ZZ A)‖ - ZQ A / ‖y - ax (ZZ A)‖) * u y ^ 2 + …
      rw [show Vm (A+1) y=gsum (A+1) ‖y-ax (ZZ A)‖ from sc fun j hj => by rw [(F.2.2.1 A hA).2.1 j hj]]
      --> ⊢ gsum (A + 1) ‖y - ax (ZZ A)‖ * (u y * u y) ≤ …
      linear_combination u y^2*pw1 G P hA (norm_sub_pos_iff.2 (hy A))
    simp (disch := fun_prop) only [r3,integral_add,integral_const_mul] at c
    --> c : ∫ (y : Space), Vm 4 y * (u y * u y) ≤ (∫ (a : Space), vs a * u a ^ 2) + (((kap 0 * ∫ (a : Space), u a ^ 2) + 405e-9 * ∫ (a : Space), 1 / ‖a - ax (ZZ 0)‖ ^ 2 * u a ^ 2) + ((kap 1 * ∫ (a : Space), u a ^ 2) + 405e-9 * ∫ (a : Space), 1 / ‖a - ax (ZZ 1)‖ ^ 2 * u a ^ 2) + ((kap 2 * ∫ (a : Space), u a ^ 2) + 405e-9 * ∫ (a : Space), 1 / ‖a - ax (ZZ 2)‖ ^ 2 * u a ^ 2))
    have k : 0≤∫ y, gradSq u y := integral_nonneg fun _ => by unfold gradSq; /-> x✝ : Space  ⊢ 0 x✝ ≤ ∑ k, pd (unit k) u x✝ ^ 2 -/ positivity
    rw [Qf,form₁_self (by fun_prop) hu.trial,show ip u u=∫ y, u y^2 by simp only [ip,sq]] at a
    --> a : (quad ny KK fun k => ip (Ve 0 k) u) ≤ (mth 4 * ((∫ (x : Space), gradSq u x) / 2 + ∫ (x : Space), 0 * u x ^ 2) + ∫ (x : Space), Vm 4 x * (u x * u x)) + delta * ∫ (y : Space), u y ^ 2
    simp only [zero_mul,integral_zero] at a
    --> a : (quad ny KK fun k => ip (Ve 0 k) u) ≤ (mth 4 * ((∫ (x : Space), gradSq u x) / 2 + 0) + ∫ (x : Space), Vm 4 x * (u x * u x)) + delta * ∫ (y : Space), u y ^ 2
    rw [e,form₁_self wv hu.trial,r3]
    --> ⊢ -(kap 0 + kap 1 + kap 2 + delta) * ∫ (y : Space), u y ^ 2 ≤ ((∫ (x : Space), gradSq u x) / 2 + ∫ (x : Space), vs x * u x ^ 2) + quad ny Mx fun k => ip (Ve 0 k) u
    linarith only [a,b,c,mul_le_mul_of_nonneg_right θ k,hardy hu (ax (ZZ 0)),hardy hu (ax (ZZ 1)),hardy hu (ax (ZZ 2))]
  refine (regular_molecule _ _ _).le_groundEnergy_iff_states.2 fun ψ ⟨s1,s2,hP,n1⟩ => ?_
  --> ψ : (Fin 16 → Space) → ℝ
  --> x✝ : (molecule 16 8 [(1, !₂[0, 0, -(2, 5.2).1]), (7, !₂[0, 0, 0]), (8, !₂[0, 0, (2, 5.2).2])]).IsState ψ
  --> s1 : ContDiff ℝ (↑⊤) ψ;  s2 : HasCompactSupport ψ
  --> hP : (molecule 16 8 [(1, !₂[0, 0, -(2, 5.2).1]), (7, !₂[0, 0, 0]), (8, !₂[0, 0, (2, 5.2).2])]).Allowed ψ
  --> n1 : ∫ (x : Fin 16 → Space), ψ x ^ 2 = 1
  --> ⊢ LOW ≤ (molecule 16 8 [(1, !₂[0, 0, -(2, 5.2).1]), (7, !₂[0, 0, 0]), (8, !₂[0, 0, (2, 5.2).2])]).energy ψ
  have ht : Test ψ := ⟨s1,s2⟩
  have h2 (s) := lift_spin (up := 8) s (by norm_num) ht wv (fun a h => (t0 a (mem_range.1 h)).rapid) h1
  --> h2 : ∀ (s : ℕ), (↑(spinCount 16 8 s) * -(∑ A ∈ range 3, kap A + delta) * ∫ (x : Config 16), ψ x ^ 2) - ∑ a ∈ range ny, ∑ b ∈ range ny, Mx a b * spinRdm₁ 8 ψ s (Ve 0 a) (Ve 0 b) ≤ ∑ i with spin 8 i = s, ((∫ (x : Config 16), gradSqOf i ψ x) / 2 + ∫ (x : Config 16), vs (x i) * ψ x ^ 2)
  have h3 (s) : ∑ a∈range ny, ∑ b∈range ny, Mx a b*spinRdm₁ 8 ψ s (Ve 0 a) (Ve 0 b)≤∑ A∈range 2, ∑ p∈range nM, ∑ q∈range nM, Fa A p q*spinRdm₁ 8 ψ s (Ve 0 (A*nM+p)) (Ve 0 (A*nM+q))+∑ k∈range (cn 3), VV 0 (cs 3+k) 0 (cs 3+k) := by
    simp only [Mx,T.r2,add_mul,sum_add_distrib]; rw [emb (by omega) (Fa 0),emb (by omega) (Fa 1),emb l2 Mo]
    refine add_le_add le_rfl (sle fun k h => ?_); rw [vv G F 0 0 (by omega) (by omega)]
    --> k : ℕ;  h : k < cn 3
    --> ⊢ ∑ l ∈ range (cn 3), Mo k l * spinRdm₁ 8 ψ s (Ve 0 (cs 3 + k)) (Ve 0 (cs 3 + l)) ≤ ip (Ve (2 * 0) (cs 3 + k)) (Ve 0 (cs 3 + k))
    have := spinRdm₁_le s hP ht.rapid (t0 (cs 3+k) (by omega)).rapid; rw [n1] at this
    --> this : spinRdm₁ 8 ψ s (Ve 0 (cs 3 + k)) (Ve 0 (cs 3 + k)) ≤ (∫ (y : Space), Ve 0 (cs 3 + k) y ^ 2) * 1
    simpa [Mo,h,ip,sq] using this
  let w := fun (A : ℕ) (y z : Space) => (Vm (5+A) y*Vm (5+A) z)^2*wS ‖y-z‖
  have ww' {A} (h : A < 2) {n} (i j : Fin n) : Weight fun x : Config n => w A (x i) (x j) := by
    have := tV G (m := 5+A) (by omega); simp only [w,wS,muL]; /-> this : Tempered (Vm (5 + A))  ⊢ Weight fun x => (Vm (5 + A) (x i) * Vm (5 + A) (x j)) ^ 2 * (1 / ‖x i - x j‖ - softCoulomb (1 / √(ww + ww)) ‖x i - x j‖ + 2e-4) -/ fun_prop (disch := positivity)
  have h4 (A) (h : A < 2) := T.atom W M h (ax (ZZ A)) (tV G (m := 5+A) (by omega)) (ww' h 0 1) (fun y hy => by
    --> A : ℕ;  h : A < 2;  y : Config 2;  hy : y 0 ≠ y 1
    --> ⊢ 0 < T.om (y 0 - y 1) ∧ (Vm (5 + A) (y 0) * Vm (5 + A) (y 1)) ^ 2 ≤ T.om (y 0 - y 1) * w A (y 0) (y 1)
    obtain ⟨a,b⟩ := pw2 M P (norm_sub_pos_iff.2 hy)
    --> a : 0 < wS ‖y 0 - y 1‖;  b : 1 ≤ T.om (y 0 - y 1) * wS ‖y 0 - y 1‖
    exact ⟨by nlinarith only [a,b],by simp only [w]; linear_combination (Vm (5+A) (y 0)*Vm (5+A) (y 1))^2*b⟩) (f := fun p => Ve 0 (A*nM+p)) (fun p hp => by
    --> A : ℕ;  h : A < 2;  p : ℕ;  hp : p < nM
    --> ⊢ Ve 0 (A * nM + p) = fun y => Vm (5 + A) y * T.fo (ax (ZZ A)) (sh p) (an p) y
    obtain ⟨z,-,-,k⟩ := lf A h; obtain ⟨a,b,c⟩ := k p hp
    --> z : mth (5 + A) = 0
    --> k : ∀ p < nM, yt (A * nM + p) = 5 + A ∧ bn (A * nM + p) = pn (sh p) * hn (an p) ∧ ∀ j < bn (A * nM + p), ba (be (A * nM + p) j) = pe (pix (sh p) (j / hn (an p))) ∧ bzi (be (A * nM + p) j) = A ∧ ∀ k < 3, bl (be (A * nM + p) j) k = hm (an p) (j % hn (an p)) k
    --> a : yt (A * nM + p) = 5 + A;  b : bn (A * nM + p) = pn (sh p) * hn (an p)
    --> c : ∀ j < bn (A * nM + p), ba (be (A * nM + p) j) = pe (pix (sh p) (j / hn (an p))) ∧ bzi (be (A * nM + p) j) = A ∧ ∀ k < 3, bl (be (A * nM + p) j) k = hm (an p) (j % hn (an p)) k
    ext y; simp only [Ve,vb,vt,true_or,if_true,a,T.fo,mul_sum]; rw [← sum_range_div_mod,← b]; refine sc fun j hj => ?_
    --> y : Space;  j : ℕ;  hj : j < bn (A * nM + p)
    --> ⊢ bc (A * nM + p) j * Op (5 + A) (be (A * nM + p) j) y = Vm (5 + A) y * (dd (sh p) (j / hn (an p)) * (hc (an p) (j % hn (an p)) * gto (pe (pix (sh p) (j / hn (an p)))) (ax (ZZ A)) (fun k => hm (an p) (j % hn (an p)) ↑k) y))
    obtain ⟨c,d,e⟩ := c j hj
    --> c : ba (be (A * nM + p) j) = pe (pix (sh p) (j / hn (an p)));  d : bzi (be (A * nM + p) j) = A
    --> e : ∀ k < 3, bl (be (A * nM + p) j) k = hm (an p) (j % hn (an p)) k
    rw [bc,if_pos (by have := lA h; omega),if_pos hj,Nat.mul_add_mod_of_lt hp]; simp only [Op,z,bf,c,d,e,Fin.is_lt]; /-> ⊢ dd (sh p) (j / hn (an p)) * hc (an p) (j % hn (an p)) * (0 * (-lap (gto (pe (pix (sh p) (j / hn (an p)))) (ax (ZZ A)) fun k => hm (an p) (j % hn (an p)) ↑k) y / 2) + Vm (5 + A) y * …) = Vm (5 + A) y * (dd (sh p) (j / hn (an p)) * (hc (an p) (j % hn (an p)) * gto (pe (pix (sh p) (j / hn (an p)))) (ax (ZZ A)) (fun k => hm (an p) (j % hn (an p)) ↑k) y)) -/ ring)
    (psd_congr (lf A h).2.2.1 fun p _ q _ => by have := lA h; rw [vv G F 0 0 (by omega) (by omega)]; simp [ip]) ht hP n1
  --> h4 : ∀ A < 2, Ca A + ∑ s ∈ range 2, ∑ p ∈ range nM, ∑ q ∈ range nM, Fa A p q * spinRdm₁ 8 ψ s (Ve 0 (A * nM + p)) (Ve 0 (A * nM + q)) ≤ 1 / 2 * ∑ i, ∑ j < i, ((∫ (x : Config 16), w A (![x i, x j] 0) (![x i, x j] 1) * ψ x ^ 2) + ∫ (x : Config 16), w A (![x j, x i] 0) (![x j, x i] 1) * ψ x ^ 2)
  have ws (A y z) : w A y z=w A z y := by simp only [w,mul_comm,norm_sub_rev]
  have h5 (A) : 1/2*∑ i, ∑ j∈Iio i, ((∫ x, w A (x i) (x j)*ψ x^2)+∫ x, w A (x j) (x i)*ψ x^2)=∑ i, ∑ j∈Iio i, ∫ x, w A (x i) (x j)*ψ x^2 := by
    simp only [mul_sum]; congr! 2 with i _ j; simp only [fun x : Config 16 => ws A (x j) (x i)]; /-> i : Fin 16;  a✝¹ : i ∈ univ;  j : Fin 16;  a✝ : j ∈ Iio i  ⊢ 1 / 2 * (… + …) = ∫ (x : Fin 16 → Space), w A (x i) (x j) * ψ x ^ 2 -/ ring
  simp only [Matrix.cons_val_zero,Matrix.cons_val_one,h5] at h4
  --> h4 : ∀ A < 2, … ≤ ∑ i, ∑ j < i, ∫ (x : Fin 16 → Space), w A (x i) (x j) * ψ x ^ 2
  have pt : ∀ᵐ x : Config 16, (7/2+8/(2+5.2)+56/5.2-0.024-Jc/2-16*(1/√(2*π*ww)))+∑ i, vs (x i)+∑ i, ∑ j∈Iio i, (w 0 (x i) (x j)+w 1 (x i) (x j)) ≤ (molecule 16 8 [(1, !₂[0, 0, -2]), (7, !₂[0, 0, 0]), (8, !₂[0, 0, 5.2])]).potential x := by
    filter_upwards [ae_distinct,ae_all_iff.2 fun i : Fin 16 => ae_particle (volume.ae_ne (ax (ZZ 5))) i] with x hd hx
    --> x : Config 16;  hd : ∀ (i j : Fin 16), i ≠ j → x i ≠ x j;  hx : ∀ (i : Fin 16), x i ≠ ax (ZZ 5)
    rw [potE _ _ (by norm_num) (by norm_num)]
    --> ⊢ … ≤ 7 / 2 + 8 / (2 + 5.2) + 56 / 5.2 - ∑ i, (1 / ‖x i - ax (-2)‖ + 7 / ‖x i - ax 0‖ + 8 / ‖x i - ax 5.2‖) + ∑ i, ∑ j < i, 1 / ‖x i - x j‖
    have o := onsager_clouds x (w := fun _ => ww) (fun _ => P.1.1) (range 3×ˢrange 3) (fun a => rq a.1 a.2) (fun a => ax (ZZ a.1)) (v := fun a => rv a.1 a.2) (fun a h => by simp at h; /-> a : ℕ × ℕ;  h : a.1 < 3 ∧ a.2 < 3  ⊢ 0 < rv a.1 a.2 -/ exact P.1.2 _ h.1 _ h.2)
    --> o : ∑ i, (∑ a ∈ range 3 ×ˢ range 3, rq a.1 a.2 * softCoulomb (1 / √(ww + rv a.1 a.2)) ‖x i - ax (ZZ a.1)‖ - 1 / √(2 * π * ww)) - (∑ a ∈ range 3 ×ˢ range 3, ∑ b ∈ range 3 ×ˢ range 3, rq a.1 a.2 * softCoulomb (1 / √(rv a.1 a.2 + rv b.1 b.2)) ‖ax (ZZ a.1) - ax (ZZ b.1)‖ * rq b.1 b.2) / 2 ≤ ∑ i, ∑ j < i, softCoulomb (1 / √(ww + ww)) ‖x i - x j‖
    have j : Jc=∑ A∈range 3, ∑ j∈range 3, ∑ B∈range 3, ∑ k∈range 3, rq A j*softCoulomb (1/√(rv A j+rv B k)) |ZZ A-ZZ B| *rq B k := by simp only [softCoulomb_eq_boys]; /-> ⊢ Jc = ∑ x ∈ range 3, ∑ x_1 ∈ range 3, ∑ x_2 ∈ range 3, ∑ x_3 ∈ range 3, rq x x_1 * (2 * (1 / √(rv x x_1 + rv x_2 x_3)) / √π * boys 0 ((1 / √(rv x x_1 + rv x_2 x_3)) ^ 2 * |ZZ x - ZZ x_2| ^ 2)) * rq x_2 x_3 -/ rfl
    simp only [sum_product,axd,← j,sum_sub_distrib,sum_const,card_univ,Fintype.card_fin,nsmul_eq_mul] at o
    --> o : ∑ x_1, ∑ x_2 ∈ range 3, ∑ x_3 ∈ range 3, rq x_2 x_3 * softCoulomb (1 / √(ww + rv x_2 x_3)) ‖x x_1 - ax (ZZ x_2)‖ - ↑16 * (1 / √(2 * π * ww)) - Jc / 2 ≤ …
    have c (i) : Vm 5 (x i)^4+Vm 6 (x i)^4 ≤ 1 := by
      have e (A) (h : A < 2) : Vm (5+A) (x i)=gsum (5+A) ‖x i-ax (ZZ 5)‖ := sc fun j hj => by rw [(lf A h).2.1 j hj]
      rw [e 0 (by omega),e 1 (by omega)]; /-> ⊢ gsum (5 + 0) ‖x i - ax (ZZ 5)‖ ^ 4 + gsum (5 + 1) ‖x i - ax (ZZ 5)‖ ^ 4 ≤ 1 -/ exact pw3 G P (norm_sub_pos_iff.2 (hx i))
    have p : ∑ i, ∑ j∈Iio i, (w 0 (x i) (x j)+w 1 (x i) (x j))≤∑ i, ∑ j∈Iio i, wS ‖x i-x j‖ := by
      refine sum_le_sum fun i _ => sum_le_sum fun j h => ?_
      --> i : Fin 16;  x✝ : i ∈ univ;  j : Fin 16;  h : j ∈ Iio i
      --> ⊢ w 0 (x i) (x j) + w 1 (x i) (x j) ≤ wS ‖x i - x j‖
      simp only [w,← add_mul]; refine mul_le_of_le_one_left (pw2 M P (norm_sub_pos_iff.2 (hd i j (mem_Iio.1 h).ne'))).1.le ?_
      --> ⊢ (Vm (5 + 0) (x i) * Vm (5 + 0) (x j)) ^ 2 + (Vm (5 + 1) (x i) * Vm (5 + 1) (x j)) ^ 2 ≤ 1
      norm_num only; /-> ⊢ (Vm 5 (x i) * Vm 5 (x j)) ^ 2 + (Vm 6 (x i) * Vm 6 (x j)) ^ 2 ≤ 1 -/ linarith only [c i,c j,sq_nonneg (Vm 5 (x i)^2-Vm 5 (x j)^2),sq_nonneg (Vm 6 (x i)^2-Vm 6 (x j)^2)]
    have k : ∑ i : Fin 16, ∑ j∈Iio i, (0.0002:ℝ)=0.024 := by simp [Fin.sum_univ_succ]; norm_num
    have v (y : Space) : ∑ A∈range 3, ZQ A/‖y-ax (ZZ A)‖=1/‖y-ax (-2)‖+7/‖y-ax 0‖+8/‖y-ax 5.2‖ := by simp [r3,ZQ,ZZ]; /-> ⊢ 7 / ‖y - ax 0‖ + 8 / ‖y - ax 5.2‖ + ‖y - ax (-2)‖⁻¹ = ‖y - ax (-2)‖⁻¹ + 7 / ‖y - ax 0‖ + 8 / ‖y - ax 5.2‖ -/ ring
    simp only [wS,vs,sum_add_distrib,sum_sub_distrib,k,v,muL] at p ⊢; push_cast at o; /-> o : … - 16 * (1 / √(2 * π * ww)) - Jc / 2 ≤ …;  p : ∑ x_1, ∑ x_2 < x_1, w 0 (x x_1) (x x_2) + ∑ x_1, ∑ x_2 < x_1, w 1 (x x_1) (x x_2) ≤ ∑ x_1, ∑ x_2 < x_1, 1 / ‖x x_1 - x x_2‖ - ∑ x_1, ∑ x_2 < x_1, softCoulomb (1 / √(ww + ww)) ‖x x_1 - x x_2‖ + 24e-3  ⊢ (long) -/ linarith only [p,o]
  have I (A) (h : A < 2) (i j) : Integrable fun x => w A (x i) (x j)*ψ x^2 := (ww' h i j).integrable_mul (by fun_prop)
  have I0 := I 0 (by omega); have I1 := I 1 (by omega)
  --> I0 : ∀ (i j : Fin 16), Integrable (fun x => w 0 (x i) (x j) * ψ x ^ 2) volume
  --> I1 : ∀ (i j : Fin 16), Integrable (fun x => w 1 (x i) (x j) * ψ x ^ 2) volume
  clear_value w
  have m := fun h => integral_mono_ae (μ := volume) h (by fun_prop) (pt.mono fun x h => mul_le_mul_of_nonneg_right h (sq_nonneg (ψ x)))
  generalize hc : 7/2+8/(2+5.2)+56/5.2-0.024-Jc/2-16*(1/√(2*π*ww))=c at m
  --> c : ℝ;  hc : 7 / 2 + 8 / (2 + 5.2) + 56 / 5.2 - 24e-3 - Jc / 2 - 16 * (1 / √(2 * π * ww)) = c
  --> m : Integrable (fun x => (c + ∑ i, vs (x i) + ∑ i, ∑ j < i, (w 0 (x i) (x j) + w 1 (x i) (x j))) * ψ x ^ 2) volume → ∫ (x : Config 16), (c + ∑ i, vs (x i) + ∑ i, ∑ j < i, (w 0 (x i) (x j) + w 1 (x i) (x j))) * ψ x ^ 2 ≤ ∫ (x : Config 16), (molecule 16 8 [(1, !₂[0, 0, -2]), (7, !₂[0, 0, 0]), (8, !₂[0, 0, 5.2])]).potential x * ψ x ^ 2
  simp only [add_mul,sum_mul,sum_add_distrib] at m
  --> m : Integrable (fun x => c * ψ x ^ 2 + ∑ i, vs (x i) * ψ x ^ 2 + (∑ x_1, ∑ i < x_1, w 0 (x x_1) (x i) * ψ x ^ 2 + ∑ x_1, ∑ i < x_1, w 1 (x x_1) (x i) * ψ x ^ 2)) volume → ∫ (x : Config 16), c * ψ x ^ 2 + ∑ i, vs (x i) * ψ x ^ 2 + (∑ x_1, ∑ i < x_1, w 0 (x x_1) (x i) * ψ x ^ 2 + ∑ x_1, ∑ i < x_1, w 1 (x x_1) (x i) * ψ x ^ 2) ≤ …
  specialize m (by fun_prop)
  --> m : ∫ (x : Config 16), c * ψ x ^ 2 + ∑ i, vs (x i) * ψ x ^ 2 + (∑ x_1, ∑ i < x_1, w 0 (x x_1) (x i) * ψ x ^ 2 + ∑ x_1, ∑ i < x_1, w 1 (x x_1) (x i) * ψ x ^ 2) ≤ ∫ (x : Config 16), (molecule 16 8 [(1, !₂[0, 0, -2]), (7, !₂[0, 0, 0]), (8, !₂[0, 0, 5.2])]).potential x * ψ x ^ 2
  simp (disch := first | fun_prop | (intros; fun_prop)) only [integral_add,integral_finsetSum,integral_const_mul,n1] at m
  --> m : (c * 1 + ∑ i, ∫ (a : Config 16), vs (a i) * ψ a ^ 2) + ((∑ x, ∑ i < x, ∫ (a : Config 16), w 0 (a x) (a i) * ψ a ^ 2) + ∑ x, ∑ i < x, ∫ (a : Config 16), w 1 (a x) (a i) * ψ a ^ 2) ≤ …
  have a := add_spins (h2 0) (h2 1); have b := h4 0 (by omega); have d := h4 1 (by omega); have e := h3 0; have f := h3 1
  --> a : (↑(spinCount 16 8 0) * -(∑ A ∈ range 3, kap A + delta) * ∫ (x : Config 16), ψ x ^ 2) - ∑ a ∈ range ny, ∑ b ∈ range ny, Mx a b * spinRdm₁ 8 ψ 0 (Ve 0 a) (Ve 0 b) + ((↑(spinCount 16 8 1) * -(∑ A ∈ range 3, kap A + delta) * ∫ (x : Config 16), ψ x ^ 2) - ∑ a ∈ range ny, ∑ b ∈ range ny, Mx a b * spinRdm₁ 8 ψ 1 (Ve 0 a) (Ve 0 b)) ≤ ∑ i, ((∫ (x : Config 16), gradSqOf i ψ x) / 2 + ∫ (x : Config 16), vs (x i) * ψ x ^ 2)
  --> b : Ca 0 + ∑ s ∈ range 2, ∑ p ∈ range nM, ∑ q ∈ range nM, Fa 0 p q * spinRdm₁ 8 ψ s (Ve 0 (0 * nM + p)) (Ve 0 (0 * nM + q)) ≤ ∑ i, ∑ j < i, ∫ (x : Fin 16 → Space), w 0 (x i) (x j) * ψ x ^ 2
  --> d : Ca 1 + ∑ s ∈ range 2, ∑ p ∈ range nM, ∑ q ∈ range nM, Fa 1 p q * spinRdm₁ 8 ψ s (Ve 0 (1 * nM + p)) (Ve 0 (1 * nM + q)) ≤ ∑ i, ∑ j < i, ∫ (x : Fin 16 → Space), w 1 (x i) (x j) * ψ x ^ 2
  --> e : ∑ a ∈ range ny, ∑ b ∈ range ny, Mx a b * spinRdm₁ 8 ψ 0 (Ve 0 a) (Ve 0 b) ≤ ∑ A ∈ range 2, ∑ p ∈ range nM, ∑ q ∈ range nM, Fa A p q * spinRdm₁ 8 ψ 0 (Ve 0 (A * nM + p)) (Ve 0 (A * nM + q)) + ∑ k ∈ range (cn 3), VV 0 (cs 3 + k) 0 (cs 3 + k)
  --> f : ∑ a ∈ range ny, ∑ b ∈ range ny, Mx a b * spinRdm₁ 8 ψ 1 (Ve 0 a) (Ve 0 b) ≤ ∑ A ∈ range 2, ∑ p ∈ range nM, ∑ q ∈ range nM, Fa A p q * spinRdm₁ 8 ψ 1 (Ve 0 (A * nM + p)) (Ve 0 (A * nM + q)) + ∑ k ∈ range (cn 3), VV 0 (cs 3 + k) 0 (cs 3 + k)
  rw [energy_eq (Weight.molecule _ _) ht.trial]
  --> ⊢ LOW ≤ ∑ i, (∫ (x : Config 16), gradSqOf i ψ x) / (2 * ….mass i) + ∫ (x : Fin 16 → Space), (molecule 16 8 [(1, !₂[0, 0, -(2, 5.2).1]), (7, !₂[0, 0, 0]), (8, !₂[0, 0, (2, 5.2).2])]).potential x * ψ x ^ 2
  simp only [T.r2,n1,sum_add_distrib,show spinCount 16 8 0=8 from rfl,show spinCount 16 8 1=8 from rfl] at a b d e f fin
  --> a : ↑8 * -(∑ A ∈ range 3, kap A + delta) * 1 - … + (↑8 * -(∑ A ∈ range 3, kap A + delta) * 1 - …) ≤ ∑ x, (∫ (x_1 : Config 16), gradSqOf x ψ x_1) / 2 + ∑ x, ∫ (x_1 : Config 16), vs (x_1 x) * ψ x_1 ^ 2
  --> b : Ca 0 + (∑ p ∈ range nM, ∑ q ∈ range nM, Fa 0 p q * spinRdm₁ 8 ψ 0 (Ve 0 (0 * nM + p)) (Ve 0 (0 * nM + q)) + ∑ p ∈ range nM, ∑ q ∈ range nM, Fa 0 p q * spinRdm₁ 8 ψ 1 (Ve 0 (0 * nM + p)) (Ve 0 (0 * nM + q))) ≤ …
  --> d : Ca 1 + (∑ p ∈ range nM, ∑ q ∈ range nM, Fa 1 p q * spinRdm₁ 8 ψ 0 (Ve 0 (1 * nM + p)) (Ve 0 (1 * nM + q)) + ∑ p ∈ range nM, ∑ q ∈ range nM, Fa 1 p q * spinRdm₁ 8 ψ 1 (Ve 0 (1 * nM + p)) (Ve 0 (1 * nM + q))) ≤ …
  --> e : … ≤ ∑ p ∈ range nM, ∑ q ∈ range nM, Fa 0 p q * spinRdm₁ 8 ψ 0 (Ve 0 (0 * nM + p)) (Ve 0 (0 * nM + q)) + ∑ p ∈ range nM, ∑ q ∈ range nM, Fa 1 p q * spinRdm₁ 8 ψ 0 (Ve 0 (1 * nM + p)) (Ve 0 (1 * nM + q)) + …
  --> f : … ≤ ∑ p ∈ range nM, ∑ q ∈ range nM, Fa 0 p q * spinRdm₁ 8 ψ 1 (Ve 0 (0 * nM + p)) (Ve 0 (0 * nM + q)) + ∑ p ∈ range nM, ∑ q ∈ range nM, Fa 1 p q * spinRdm₁ 8 ψ 1 (Ve 0 (1 * nM + p)) (Ve 0 (1 * nM + q)) + …
  --> fin : LOW ≤ … + (Ca 0 + Ca 1) - …
  simp only [show ∀ l i, (molecule 16 8 l).mass i=1 from fun _ _ => rfl,mul_one]
  --> ⊢ LOW ≤ ∑ x, (∫ (x_1 : Config 16), gradSqOf x ψ x_1) / 2 + ∫ (x : Fin 16 → Space), (molecule 16 8 [(1, !₂[0, 0, -2]), (7, !₂[0, 0, 0]), (8, !₂[0, 0, 5.2])]).potential x * ψ x ^ 2
  push_cast at a; /-> a : 8 * -(∑ A ∈ range 3, kap A + delta) * 1 - … + (8 * -(∑ A ∈ range 3, kap A + delta) * 1 - …) ≤ … -/ linarith only [a,b,d,e,f,fin,m,hc]
end O
end
end

-- Module Main
theorem Facts.Up (h : _root_.Facts) : Up.Facts := …  -- left out, as it's much like another proof
theorem Facts.Om (h : _root_.Facts) : Om.Facts := …  -- left out, as it's much like another proof
theorem Facts.Two (h : _root_.Facts) : Two.Facts := …  -- left out, as it's much like another proof
theorem Facts.Gr (h : _root_.Facts) : Gr.Facts :=
  ⟨h.2.2.2.2.2.2.2.2.2.2.2.2.2.2.2.2.2.2.2.2.2.2.2.2.2.2.2.2.2.1, h.2.2.2.2.2.2.2.2.2.2.2.2.2.2.2.2.2.2.2.2.2.2.2.2.2.2.2.2.2.2.1, h.2.2.2.2.2.2.2.2.2.2.2.2.2.2.2.2.2.2.2.2.2.2.2.2.2.2.2.2.2.2.2.1, h.2.2.2.2.2.2.2.2.2.2.2.2.2.2.2.2.2.2.2.2.2.2.2.2.2.2.2.2.2.2.2.2.1, trivial⟩
theorem Facts.One (h : _root_.Facts) : One.Facts := …  -- left out, as it's much like another proof
theorem Facts.Pw (h : _root_.Facts) : Pw.Facts := …  -- left out, as it's much like another proof
theorem Facts.Low (h : _root_.Facts) : Low.Facts :=
  ⟨h.2.2.2.2.2.2.2.2.2.2.2.2.2.2.2.2.2.2.2.2.2.2.2.2.2.2.2.2.2.2.2.2.2.2.2.2.2.2.2.2.2.2.2.2.1, h.2.2.2.2.2.2.2.2.2.2.2.2.2.2.2.2.2.2.2.2.2.2.2.2.2.2.2.2.2.2.2.2.2.2.2.2.2.2.2.2.2.2.2.2.2.1, h.2.2.2.2.2.2.2.2.2.2.2.2.2.2.2.2.2.2.2.2.2.2.2.2.2.2.2.2.2.2.2.2.2.2.2.2.2.2.2.2.2.2.2.2.2.2.1, h.2.2.2.2.2.2.2.2.2.2.2.2.2.2.2.2.2.2.2.2.2.2.2.2.2.2.2.2.2.2.2.2.2.2.2.2.2.2.2.2.2.2.2.2.2.2.2.1, trivial⟩
section
theorem main : Facts → Claim (-131.7138) ∧ ¬Claim (-129.97249999) := fun h => by
  --> ⊢ Claim (-131.7138) ∧ ¬Claim (-129.97249999)
  have p := U.path h.Up
  --> p : JoinedIn (U.Low Numerics.uTop) (2, 5.2) (5, 2.2)
  have l := O.low h.Om h.Two h.Gr h.One h.Pw h.Low
  --> l : Numerics.LOW ≤ energyAt (2, 5.2)
  have b : ∀ E ∈ {E | JoinedIn (U.Low E) (2,5.2) (5,2.2)}, Numerics.LOW ≤ E := fun E k => l.trans (JoinedIn.source_mem k).2
  refine ⟨le_trans (by norm_num [Numerics.LOW]) (le_csInf ⟨_,p⟩ b),fun c => ?_⟩
  --> c : Claim (-129.97249999)  ⊢ False
  have := le_trans c (csInf_le ⟨_,b⟩ p)
  --> this : -129.97249999 ≤ Numerics.uTop
  norm_num [Numerics.uTop] at this
end
```
